# Energy of the cluster LiSiNH₃⁻: bounds proved in Lean

## Problem

I want rigorous lower and upper bounds on the ground-state energy of the cluster LiSiNH₃⁻, in hartree. It has 28 electrons, whose total spin is free. The Hamiltonian is the nonrelativistic Coulomb one, with fixed point nuclei, and the energy includes their repulsion. The Lean file below gives their positions in bohr.

## Result

The exact value is between -368.6593 and -352.4644. The bounds differ by 4.4% of the size of the lower one.

## The claim in Lean 4

```lean
import Mathlib

open MeasureTheory

abbrev Space := EuclideanSpace ℝ (Fin 3)

/-- `N` quantum particles: their masses, their potential energy, and a condition on their wave function. -/
structure Particles (N : ℕ) where
  mass : Fin N → ℝ
  potential : (Fin N → Space) → ℝ
  Allowed : ((Fin N → Space) → ℝ) → Prop

def Particles.IsState {N : ℕ} (S : Particles N) (ψ : (Fin N → Space) → ℝ) : Prop :=
  ContDiff ℝ (⊤ : ℕ∞) ψ ∧ HasCompactSupport ψ ∧ S.Allowed ψ ∧ ∫ x, ψ x ^ 2 = 1

noncomputable def kinetic {N : ℕ} (mass : Fin N → ℝ) (ψ : (Fin N → Space) → ℝ)
    (x : Fin N → Space) : ℝ :=
  ∑ i, ∑ k, fderiv ℝ ψ x (Pi.single i (EuclideanSpace.single k 1)) ^ 2 / (2 * mass i)

noncomputable def Particles.energy {N : ℕ} (S : Particles N) (ψ : (Fin N → Space) → ℝ) : ℝ :=
  ∫ x, (kinetic S.mass ψ x + S.potential x * ψ x ^ 2)

noncomputable def Particles.groundEnergy {N : ℕ} (S : Particles N) : ℝ :=
  sInf (S.energy '' {ψ | S.IsState ψ})

/-- The Pauli principle for electrons, of which the first `up` have spin up and the rest spin down. -/
def Pauli {N : ℕ} (up : ℕ) (ψ : (Fin N → Space) → ℝ) : Prop :=
  ∀ i j : Fin N, i ≠ j → (i.val < up ↔ j.val < up) → ∀ x, ψ (x ∘ Equiv.swap i j) = -ψ x

/-- The Coulomb energy of electrons at `x`, among nuclei given as (charge, position). -/
noncomputable def coulomb {N : ℕ} (nuclei : List (ℝ × Space)) (x : Fin N → Space) : ℝ :=
  ∑ i, ((∑ j ∈ Finset.Iio i, 1 / ‖x i - x j‖) - (nuclei.map fun n => n.1 / ‖x i - n.2‖).sum)

/-- The Coulomb repulsion of the nuclei, with each pair counted once. -/
noncomputable def nuclearRepulsion : List (ℝ × Space) → ℝ
  | [] => 0
  | n :: rest => (rest.map fun m => n.1 * m.1 / ‖n.2 - m.2‖).sum + nuclearRepulsion rest

/-- `N` electrons, `up` of them with spin up, among fixed nuclei. -/
noncomputable def molecule (N up : ℕ) (nuclei : List (ℝ × Space)) : Particles N where
  mass _ := 1
  potential x := coulomb nuclei x + nuclearRepulsion nuclei
  Allowed := Pauli up

/-- The same particles, with a further condition on their wave function. -/
def Particles.restrict {N : ℕ} (S : Particles N) (P : ((Fin N → Space) → ℝ) → Prop) : Particles N :=
  { S with Allowed := fun ψ => S.Allowed ψ ∧ P ψ }

/-- The same particles, with `V` added to their potential energy. -/
def Particles.perturb {N : ℕ} (S : Particles N) (V : (Fin N → Space) → ℝ) : Particles N :=
  { S with potential := fun x => S.potential x + V x }

/-- The energy levels, by the min-max principle. They are counted from 0, with multiplicity. -/
noncomputable def Particles.level {N : ℕ} (S : Particles N) (k : ℕ) : ℝ :=
  sInf {E | ∃ ψ : Fin (k + 1) → (Fin N → Space) → ℝ, ∀ c : Fin (k + 1) → ℝ, ∑ a, c a ^ 2 = 1 →
    S.IsState (∑ a, c a • ψ a) ∧ S.energy (∑ a, c a • ψ a) ≤ E}

noncomputable def mean {N : ℕ} (f ψ : (Fin N → Space) → ℝ) : ℝ :=
  ∫ x, f x * ψ x ^ 2

/-- The value of `A` in the ground state, or its least value if there are several: the lower limit of
`A ψ` as the energy of `ψ` tends to the lowest. -/
noncomputable def Particles.groundValue {N : ℕ} (S : Particles N) (A : ((Fin N → Space) → ℝ) → ℝ) : ℝ :=
  sSup {a | ∃ ε > 0, ∀ ψ, S.IsState ψ → S.energy ψ ≤ S.groundEnergy + ε → a ≤ A ψ}

noncomputable def nuclei : List (ℝ × Space) :=
  [(3, !₂[0.063, 0.604, -5.491]), (7, !₂[-0.088, 1.358, 2.47]), (14, !₂[-0.016, -1.121, 0.586]),
   (1, !₂[0.306, 3.141, 1.833]), (1, !₂[0.81, 0.063, -2.306]), (1, !₂[-0.466, 1.164, -8.556])]

noncomputable def quantity : ℝ :=
  (molecule 28 14 nuclei).groundEnergy

def Claim (bound : ℝ) : Prop :=
  bound ≤ quantity
```

## Numerical facts

These assertions were checked in ball arithmetic. The proof assumes them, as the proposition `Facts` about exact real numbers, with their definitions in the namespace `Numerics`. A body of `...` stands for an array in the certificate.

```python
bits = 120
def RR(A:Nat,t:Nat)->Real:
    return (14 if t==0 else -0.016 if t==2 else -1.121 if t==3 else 0.586) if A==0 else (7 if t==0 else -0.088 if t==2 else 1.358 if t==3 else 2.47) if A==1 else (3 if t==0 else 0.063 if t==2 else 0.604 if t==3 else -5.491) if A==2 else (1 if t==0 else 0.306 if t==2 else 3.141 if t==3 else 1.833) if A==3 else (1 if t==0 else 0.81 if t==2 else 0.063 if t==3 else -2.306) if A==4 else (1 if t==0 else -0.466 if t==2 else 1.164 if t==3 else -8.556)
def p32(x:Real)->Real:
    return x*sqrt(x)
def d2(gw:Real,ga:Real,gx:Real,gy:Real,gz:Real,hw:Real,ha:Real,hx:Real,hy:Real,hz:Real)->Real:
    return (gx-hx)**2+(gy-hy)**2+(gz-hz)**2
def gmul(gw:Real,ga:Real,gx:Real,gy:Real,gz:Real,hw:Real,ha:Real,hx:Real,hy:Real,hz:Real,t:Nat)->Real:
    return gw*hw*exp(-(ga*ha/(ga+ha))*d2(gw,ga,gx,gy,gz,hw,ha,hx,hy,hz)) if t==0 else ga+ha if t==1 else (ga*gx+ha*hx)/(ga+ha) if t==2 else (ga*gy+ha*hy)/(ga+ha) if t==3 else (ga*gz+ha*hz)/(ga+ha)
def conv(a:Real,gw:Real,ga:Real,gx:Real,gy:Real,gz:Real,t:Nat)->Real:
    return gw*p32(pi/(ga+a)) if t==0 else ga*a/(ga+a) if t==1 else gx if t==2 else gy if t==3 else gz
cpi = pi
def ov(gw:Real,ga:Real,gx:Real,gy:Real,gz:Real,hw:Real,ha:Real,hx:Real,hy:Real,hz:Real)->Real:
    return gmul(gw,ga,gx,gy,gz,hw,ha,hx,hy,hz,0)*p32(cpi/(ga+ha))
def kin(gw:Real,ga:Real,gx:Real,gy:Real,gz:Real,hw:Real,ha:Real,hx:Real,hy:Real,hz:Real)->Real:
    return ov(gw,ga,gx,gy,gz,hw,ha,hx,hy,hz)*(ga*ha/(ga+ha))*(6-4*(ga*ha/(ga+ha))*d2(gw,ga,gx,gy,gz,hw,ha,hx,hy,hz))
def ms(gw:Real,ga:Real,gx:Real,gy:Real,gz:Real)->Real:
    return gw*p32(1/ga)
def AT(w:Real,a:Real,A:Nat,t:Nat)->Real:
    return w if t==0 else a if t==1 else RR(A,t)
def dis(A:Nat,B:Nat)->Real:
    return sqrt(d2(RR(A,0),RR(A,1),RR(A,2),RR(A,3),RR(A,4),RR(B,0),RR(B,1),RR(B,2),RR(B,3),RR(B,4)))
EN = 21/dis(2,1)+42/dis(2,0)+3/dis(2,3)+3/dis(2,4)+3/dis(2,5)+98/dis(1,0)+7/dis(1,3)+7/dis(1,4)+7/dis(1,5)+14/dis(0,3)+14/dis(0,4)+14/dis(0,5)+1/dis(3,4)+1/dis(3,5)+1/dis(4,5)
def F0(x:Real)->Real:
    return sqrt(cpi)/2*erf(sqrt(x))/sqrt(x) if x>0.001234 else boys(0,x)
@table(1024,9)
def BT(i:Nat,k:Nat)->Real:
    return boys(k,i/16)/factorial(k)
@table(1024)
def BX(i:Nat)->Real:
    return i/16
@table(1024)
def BY(i:Nat)->Real:
    return (i-0.50031415926)/16
def find(x:Real,i:Nat,k:Nat)->Nat:
    return i if k==0 else find(x,i if x<BY(i+2**(k-1)) else i+2**(k-1),k-1)
def F1(x:Real,i:Nat)->Real:
    d = BX(i)-x
    return BT(i,0)+d*(BT(i,1)+d*(BT(i,2)+d*(BT(i,3)+d*(BT(i,4)+d*(BT(i,5)+d*(BT(i,6)+d*(BT(i,7)+d*(BT(i,8))))))))) if abs(d)<=0.033 else F0(x)
def F2(x:Real)->Real:
    return F1(x,find(x,0,10))
# Upper bound: a Slater determinant
def hn()->Nat: ...
def HG(i:Nat,t:Nat)->Real: ...
def HC(i:Nat,c:Nat)->Real: ...
assert all(0<HG(i,1) for i in range(hn()))
@table(hn(),hn(),5)
def HP(a:Nat,b:Nat,t:Nat)->Real:
    return gmul(HG(a,0),HG(a,1),HG(a,2),HG(a,3),HG(a,4),HG(b,0),HG(b,1),HG(b,2),HG(b,3),HG(b,4),t)
@table(hn(),hn())
def HS(a:Nat,b:Nat)->Real:
    return ov(HG(a,0),HG(a,1),HG(a,2),HG(a,3),HG(a,4),HG(b,0),HG(b,1),HG(b,2),HG(b,3),HG(b,4))
@table(14,hn())
def GS(i:Nat,c:Nat)->Real:
    return HC(i,c)-sum(sum(GS(k,a)*sum(HC(i,b)*HS(a,b) for b in range(hn())) for a in range(hn()))/sum(GS(k,a)*sum(GS(k,b)*HS(a,b) for b in range(hn())) for a in range(hn()))*GS(k,c) for k in range(i))
@table(14)
def GN(k:Nat)->Real:
    return sum(GS(k,a)*sum(GS(k,b)*HS(a,b) for b in range(hn())) for a in range(hn()))
assert all(0<GN(k) for k in range(14))
@table(14,hn())
def HO(k:Nat,a:Nat)->Real:
    return 1/sqrt(GN(k))*GS(k,a)
@table(hn(),hn())
def HD(a:Nat,b:Nat)->Real:
    return sum(HO(k,a)*HO(k,b) for k in range(14))
def cou(gw:Real,ga:Real,gx:Real,gy:Real,gz:Real,hw:Real,ha:Real,hx:Real,hy:Real,hz:Real)->Real:
    return 2*ms(gw,ga,gx,gy,gz)*ms(hw,ha,hx,hy,hz)*sqrt(ga*ha/(ga+ha))*F0(ga*ha/(ga+ha)*d2(gw,ga,gx,gy,gz,hw,ha,hx,hy,hz))
@table(hn(),hn())
def H2(a:Nat,b:Nat)->Real:
    return sum(cou(HP(a,b,0),HP(a,b,1),HP(a,b,2),HP(a,b,3),HP(a,b,4),HP(c,d,0),HP(c,d,1),HP(c,d,2),HP(c,d,3),HP(c,d,4))*((1 if c==d else 2)*(2*HD(a,b)*HD(c,d)-(HD(a,d)*HD(b,c)+HD(a,c)*HD(b,d))/2)) for c in range(hn()) for d in range(c+1)) if b<=a else 0
EU = 2*sum(HD(a,b)*(kin(HG(a,0),HG(a,1),HG(a,2),HG(a,3),HG(a,4),HG(b,0),HG(b,1),HG(b,2),HG(b,3),HG(b,4))/2-sum(RR(A,0)*(2*pi*HP(a,b,0)/HP(a,b,1)*F0(HP(a,b,1)*d2(HP(a,b,0),HP(a,b,1),HP(a,b,2),HP(a,b,3),HP(a,b,4),RR(A,0),RR(A,1),RR(A,2),RR(A,3),RR(A,4)))) for A in range(6))) for a in range(hn()) for b in range(hn()))+pi**2*sqrt(pi)*sum((1 if a==b else 2)*H2(a,b) for a in range(hn()) for b in range(a+1))+EN
assert show(EU) < -352.4644
# A positive kernel below 1/r
def jn(p:Nat,A:Nat)->Nat: ...
def un(g:Nat)->Nat: ...
def uA(g:Nat,k:Nat)->Nat: ...
def gn(A:Nat)->Nat: ...
def pa(p:Nat)->Real: ...
def pw(p:Nat)->Real: ...
def pb(p:Nat)->Real: ...
def cw(l:Nat)->Real: ...
def tau(p:Nat)->Real: ...
def jc(p:Nat,A:Nat,k:Nat)->Real: ...
def ja(p:Nat,A:Nat,k:Nat)->Real: ...
def uc(g:Nat,k:Nat)->Real: ...
def ua(g:Nat,k:Nat)->Real: ...
def u0(A:Nat)->Real: ...
def hd(A:Nat)->Real: ...
def gs(A:Nat,i:Nat)->Real: ...
def rho(q:Nat)->Real: ...
def pA(p:Nat)->Nat:
    return min(p//6,3)
assert all(0<pa(p) and 0<=pw(p) and 0<=pb(p) and 0<tau(p) and (p<18 or pb(p)==0) and all(0<ja(p,A,k) and (pb(p)==0 or A==pA(p)) for A in range(6) for k in range(jn(p,A))) for p in range(42))
def mr(p:Nat,r:Real)->Real:
    return pw(p)*(1-(1-exp(-pb(p)*r**2))**8)
assert all(all(pa(6*q+l)==pa(l) and 0<rho(q) and all(sum(mr(6*B+l,max(0,max(i*rho(q)-dis(q,B),dis(q,B)-(real(i)+1)*rho(q)))) for B in range(3))<=cw(l) for i in range(20000)) for q in range(3)) and sum(mr(6*B+l,20000*rho(B)) for B in range(3))<=cw(l) for l in range(6))
@table(42,8,6,5)
def MG(p:Nat,m:Nat,A:Nat,t:Nat)->Real:
    return AT(pw(p)*p32(2*pa(p)/pi)*((-1)**m*choose(8,m+1)),(real(m)+1)*pb(p),A,t)
def JG(p:Nat,A:Nat,k:Nat,t:Nat)->Real:
    return AT(jc(p,A,k),ja(p,A,k),A,t)
@table(42,8,5)
def KG(p:Nat,m:Nat,t:Nat)->Real:
    return conv(2*pa(p),MG(p,m,pA(p),0),MG(p,m,pA(p),1),MG(p,m,pA(p),2),MG(p,m,pA(p),3),MG(p,m,pA(p),4),t)
@table(42,6,9,8,5)
def JM(p:Nat,A:Nat,k:Nat,m:Nat,t:Nat)->Real:
    return gmul(MG(p,m,A,0),MG(p,m,A,1),MG(p,m,A,2),MG(p,m,A,3),MG(p,m,A,4),JG(p,A,k,0),JG(p,A,k,1),JG(p,A,k,2),JG(p,A,k,3),JG(p,A,k,4),t)
@table(42,6,9,8,5)
def JT(p:Nat,A:Nat,k:Nat,m:Nat,t:Nat)->Real:
    return conv(pa(p),JM(p,A,k,m,0),JM(p,A,k,m,1),JM(p,A,k,m,2),JM(p,A,k,m,3),JM(p,A,k,m,4),t)
def beta(p:Nat,gw:Real,ga:Real,gx:Real,gy:Real,gz:Real,hw:Real,ha:Real,hx:Real,hy:Real,hz:Real)->Real:
    return sum(ov(MG(p,m,pA(p),0),MG(p,m,pA(p),1),MG(p,m,pA(p),2),MG(p,m,pA(p),3),MG(p,m,pA(p),4),gmul(gw,ga,gx,gy,gz,hw,ha,hx,hy,hz,0),gmul(gw,ga,gx,gy,gz,hw,ha,hx,hy,hz,1),gmul(gw,ga,gx,gy,gz,hw,ha,hx,hy,hz,2),gmul(gw,ga,gx,gy,gz,hw,ha,hx,hy,hz,3),gmul(gw,ga,gx,gy,gz,hw,ha,hx,hy,hz,4)) for m in range(8))
DJ = sum(beta(p,JG(p,A,k,0),JG(p,A,k,1),JG(p,A,k,2),JG(p,A,k,3),JG(p,A,k,4),JG(p,B,l,0),JG(p,B,l,1),JG(p,B,l,2),JG(p,B,l,3),JG(p,B,l,4)) for p in range(42) for A in range(6) for k in range(jn(p,A)) for B in range(6) for l in range(jn(p,B)))
def tc(c:Real,a:Real,s:Real,h:Real,n:Nat)->Real:
    return (c if a==0 else min(c,0)*exp(-a*s)) if n==5 else (c*exp(-a*s)-abs(c)*exp(-a*s)*(a*h)**5/100 if n==0 else c*exp(-a*s)*(-a)**n/factorial(n)) if a*h<=1 else (min(c,0)*exp(-a*s) if n==0 else 0)
def rad(A:Nat,s:Real,h:Real,n:Nat)->Real:
    return sum(sum(tc(JT(p,A,k,m,0),JT(p,A,k,m,1),s,h,n) for k in range(jn(p,A)) for m in range(8))+(sum(tc(-KG(p,m,0)/2,KG(p,m,1),s,h,n) for m in range(8)) if pA(p)==A else 0) for p in range(42))+sum(tc(-uc(g,k),ua(g,k),s,h,n) if uA(g,k)==A else 0 for g in range(13) for k in range(un(g)))+tc(-u0(A),0,s,h,n) if A<6 else sum(tc(-cw(l),pa(l)/2,s,h,n) for l in range(6))+sum(tc(-pw(18+l),pa(18+l)/2,s,h,n) for l in range(24))+tc(0.0000001,0,s,h,n)
def rz(A:Nat)->Real:
    return -RR(A,0) if A<6 else 1
def cell(z:Real,e:Real,s:Real,h:Real,p0:Real,p1:Real,p2:Real,p3:Real,p4:Real)->Real:
    return min(z+e/sqrt(h),(z+e/sqrt(h))/sqrt(h)+p0+min(p1,0)*h+min(p2,0)*h**2+min(p3,0)*h**3+min(p4,0)*h**4) if s==0 else z/sqrt(s)+min(z,0)/sqrt(s)*(h/s)**2/2+e/s+p0+min(p1-z/(2*sqrt(s)*s)-e/s**2,0)*h+min(p2,0)*h**2+min(p3,0)*h**3+min(p4,0)*h**4
assert all(0<=ua(g,k) and uA(g,k)<6 for g in range(14) for k in range(un(g))) and un(13)==1 and ua(13,0)==0 and uc(13,0)==1
assert all(0<=hd(A) and gs(A,0)==0 and 0<gs(A,gn(A)) and 0<=rad(A,gs(A,gn(A)),0,5)+min(rz(A),0)/sqrt(gs(A,gn(A))) and all(0<=gs(A,i) and 0<=cell(rz(A),hd(A),gs(A,i),gs(A,i+1)-gs(A,i),rad(A,gs(A,i),gs(A,i+1)-gs(A,i),0),rad(A,gs(A,i),gs(A,i+1)-gs(A,i),1),rad(A,gs(A,i),gs(A,i+1)-gs(A,i),2),rad(A,gs(A,i),gs(A,i+1)-gs(A,i),3),rad(A,gs(A,i),gs(A,i+1)-gs(A,i),4)) for i in range(gn(A))) for A in range(7))
# Pointwise inequalities in space, on a tree of boxes
def NB()->Nat: ...
def NK()->Nat: ...
def NU()->Nat: ...
def tn(z:Nat)->Nat: ...
def tch(z:Nat,i:Nat)->Nat: ...
def tax(z:Nat,i:Nat)->Nat: ...
def PD(i:Nat,t:Nat)->Real: ...
def kw(k:Nat)->Real: ...
def c0(z:Nat)->Real: ...
def lo(z:Nat,i:Nat,d:Nat)->Real: ...
def hi(z:Nat,i:Nat,d:Nat)->Real: ...
def tol(z:Nat,i:Nat)->Real: ...
def PW(w:Real,i:Nat,t:Nat)->Real:
    return w if t==0 else PD(i,t)
@table(NB()+NK(),5)
def PG(i:Nat,t:Nat)->Real:
    return PW(1,i,t)
@table(14,16,5)
def UG(g:Nat,k:Nat,t:Nat)->Real:
    return AT(1,ua(g,k),uA(g,k),t)
assert all(0<PD(i,1) for i in range(NB()+NK()))
def BG1(k:Nat,t:Nat)->Real:
    return AT((uc(k//16,k%16)-abs(uc(k//16,k%16))/5) if k%16<un(k//16) else 0,ua(k//16,k%16),uA(k//16,k%16),t)
def BG2(k:Nat,t:Nat)->Real:
    return AT(-tau(k//8)/2*KG(k//8,k%8,0),KG(k//8,k%8,1),pA(k//8),t)
@table(2,NK()+352,5)
def BG(z:Nat,k:Nat,t:Nat)->Real:
    return PW(-kw(k) if z==0 else kw(k)*PD(NB()+k,1),NB()+k,t) if k<NK() else BG1(k-NK(),t) if k-NK()<208 else BG2(k-NK()-208,t)
def bn(z:Nat)->Nat:
    return NK() if z==0 else NK()+352
def vtx(w:Real,a:Real,x:Real,h:Real)->Real:
    return exp(-a*x**2)*(exp(a*h**2/4) if w<0 else 1-(a*h*(2*abs(x)+h))**2/4 if a*h*(2*abs(x)+h)<=1 else 0)
def bsup(z:Nat,i:Nat,k:Nat)->Real:
    return exp(-BG(z,k,1)*sum(max(0,max(lo(z,i,d)-BG(z,k,d+2),BG(z,k,d+2)-hi(z,i,d)))**2 for d in range(3)))
def near(z:Nat,i:Nat,k:Nat)->Nat:
    return 1 if BG(z,k,1)*sum((hi(z,i,d)-lo(z,i,d))**2 for d in range(3))<128 and bsup(z,i,k)*abs(BG(z,k,0))>tol(z,i) else 0
def bv(z:Nat,i:Nat,k:Nat,d:Nat,j:Nat)->Real:
    return vtx(BG(z,k,0),BG(z,k,1),lo(z,i,d)+j*((hi(z,i,d)-lo(z,i,d))/8)-BG(z,k,d+2),(hi(z,i,d)-lo(z,i,d))/8)
def box(z:Nat,i:Nat)->Nat:
    @table(bn(z))
    def nr(k:Nat)->Nat:
        return near(z,i,k)
    @table(bn(z))
    def rk(k:Nat)->Nat:
        return sum(nr(j) for j in range(k+1)) if nr(k)==1 else 0
    cnt = sum(nr(k) for k in range(bn(z)))
    @table(cnt)
    def ix(j:Nat)->Nat:
        return sum(k if rk(k)==j+1 else 0 for k in range(bn(z)))
    far = c0(z)+sum(0 if nr(k)==1 or 0<=BG(z,k,0) else BG(z,k,0)*bsup(z,i,k) for k in range(bn(z)))
    @table(3,9,cnt)
    def e(d:Nat,j:Nat,k:Nat)->Real:
        return bv(z,i,ix(k),d,j)
    @table(9,9,cnt)
    def e2(a:Nat,b:Nat,k:Nat)->Real:
        return BG(z,ix(k),0)*e(0,a,k)*e(1,b,k)
    return sum(0 if 0<=far+sum(e2(a,b,k)*e(2,c,k) for k in range(cnt)) else 1 for a in range(9) for b in range(9) for c in range(9))
assert all(0<tn(z) and all(lo(z,0,d)<=-1000 and 1000<=hi(z,0,d) for d in range(3)) and all(0<=BG(z,k,1) and all(abs(BG(z,k,d+2))<=200 for d in range(3)) for k in range(bn(z))) and 0<=c0(z)+sum(min(BG(z,k,0),0)*exp(-BG(z,k,1)*640000) for k in range(bn(z))) and all((all(lo(z,i,d)<hi(z,i,d) for d in range(3)) and box(z,i)==0) if tch(z,i)==0 else (i<tch(z,i) and tch(z,i)+1<tn(z) and all(lo(z,tch(z,i),d)==lo(z,i,d) and hi(z,tch(z,i)+1,d)==hi(z,i,d) and (lo(z,tch(z,i)+1,d)==hi(z,tch(z,i),d) if d==tax(z,i) else lo(z,tch(z,i)+1,d)==lo(z,i,d) and hi(z,tch(z,i),d)==hi(z,i,d)) for d in range(3))) for i in range(tn(z))) for z in range(2))
# Uncertainty relations for the charge fluctuations
def ns(p:Nat)->Nat: ...
def nd(p:Nat)->Nat: ...
def xi(p:Nat,s:Nat,d:Nat)->Nat: ...
def na(q:Nat)->Nat: ...
def no(q:Nat)->Nat: ...
def nb(q:Nat)->Nat: ...
def off(q:Nat)->Nat: ...
def xg(p:Nat)->Real: ...
def xn(p:Nat,d:Nat,i:Nat)->Real: ...
def FC(p:Nat,a:Nat,s:Nat)->Real: ...
def OO(q:Nat,j:Nat,c:Nat)->Real: ...
def PP(q:Nat,a:Nat,j:Nat,k:Nat)->Real: ...
def XX(q:Nat,a:Nat,k:Nat,c:Nat)->Real: ...
def eta(q:Nat,a:Nat)->Real: ...
def FD(q:Nat,b:Nat,c:Nat)->Real: ...
def ep(q:Nat,c:Nat)->Real: ...
def er(q:Nat,b:Nat)->Real: ...
def XG(p:Nat,s:Nat,t:Nat)->Real:
    return 1 if t==0 else xg(p) if t==1 else xn(p,t-2,xi(p,s,t-2))
assert all(0<xg(p) and all(xi(p,s,d)<nd(p) for s in range(ns(p)) for d in range(3)) for p in range(18))
@table(18,120,120)
def AG(p:Nat,s:Nat,t:Nat)->Real:
    return beta(p,XG(p,s,0),XG(p,s,1),XG(p,s,2),XG(p,s,3),XG(p,s,4),XG(p,t,0),XG(p,t,1),XG(p,t,2),XG(p,t,3),XG(p,t,4))
@table(18,170,120)
def AF(p:Nat,b:Nat,s:Nat)->Real:
    return sum(FC(p,b,t)*AG(p,s,t) for t in range(ns(p)))
@table(18,170,170)
def NP(p:Nat,a:Nat,b:Nat)->Real:
    return sum(FC(p,a,s)*AF(p,b,s) for s in range(ns(p)))
assert all(off(q)+nb(q)<=NB() and all(0<eta(q,a) for a in range(na(q))) and psd(na(q),lambda a,b:(real(1) if a==b else 0)-sum(NP(6*q+l,a,b) for l in range(6))) for q in range(3))
@table(3,170,170)
def NT(q:Nat,a:Nat,b:Nat)->Real:
    return sum(NP(6*q+l,a,b)/tau(6*q+l) for l in range(6))
@table(3,170,9,283)
def BB(q:Nat,a:Nat,j:Nat,c:Nat)->Real:
    return sum(PP(q,a,j,k)*XX(q,a,k,c) for k in range(no(q)))
@table(3,9,283,170)
def BR(q:Nat,j:Nat,c:Nat,a:Nat)->Real:
    return BB(q,a,j,c)
@table(3,170,9,283)
def BN(q:Nat,a:Nat,j:Nat,c:Nat)->Real:
    return sum(NT(q,a,b)*BR(q,j,c,b) for b in range(na(q)))
@table(NB(),NB(),5)
def PM(a:Nat,b:Nat,t:Nat)->Real:
    return gmul(PG(a,0),PG(a,1),PG(a,2),PG(a,3),PG(a,4),PG(b,0),PG(b,1),PG(b,2),PG(b,3),PG(b,4),t)
@table(NB(),NB())
def SS(a:Nat,b:Nat)->Real:
    return ov(PG(a,0),PG(a,1),PG(a,2),PG(a,3),PG(a,4),PG(b,0),PG(b,1),PG(b,2),PG(b,3),PG(b,4))
@table(3,170,9,283)
def SB(q:Nat,a:Nat,j:Nat,c:Nat)->Real:
    return sum(BB(q,a,j,d)*SS(off(q)+c,off(q)+d) for d in range(nb(q)))
@table(3,9,283)
def SO(q:Nat,j:Nat,c:Nat)->Real:
    return sum(OO(q,j,d)*SS(off(q)+c,off(q)+d) for d in range(nb(q)))
@table(3,9,9)
def GO(q:Nat,j:Nat,k:Nat)->Real:
    return sum(OO(q,j,c)*SO(q,k,c) for c in range(nb(q)))
@table(3,170,9,9)
def GB(q:Nat,a:Nat,j:Nat,k:Nat)->Real:
    return sum(BB(q,a,j,c)*SO(q,k,c) for c in range(nb(q)))
@table(3,170,9,9)
def GT(q:Nat,a:Nat,j:Nat,k:Nat)->Real:
    return sum(BN(q,a,j,c)*SO(q,k,c) for c in range(nb(q)))
@table(3,9,9)
def GG(q:Nat,j:Nat,k:Nat)->Real:
    return sum((1+eta(q,a))*sum(BB(q,a,k,c)*SB(q,a,j,c) for c in range(nb(q)))+sum(BN(q,a,k,c)*SB(q,a,j,c) for c in range(nb(q))) for a in range(na(q)))
@table(3,170)
def WX(q:Nat,a:Nat)->Real:
    return 2*(2+eta(q,a)+1/eta(q,a))*sum(PP(q,a,i,k)*sum(PP(q,a,j,k)*GO(q,i,j) for j in range(no(q))) for k in range(no(q)) for i in range(no(q)))
@table(3,170,9,283)
def W1(q:Nat,a:Nat,j:Nat,d:Nat)->Real:
    return sum(GO(q,j,k)*((1+eta(q,a))*BB(q,a,k,d)-BN(q,a,k,d))+GT(q,a,k,j)*OO(q,k,d) for k in range(no(q)))
@table(3,9,283)
def W2(q:Nat,j:Nat,d:Nat)->Real:
    return sum(GB(q,a,j,k)*BN(q,a,k,d) for a in range(na(q)) for k in range(no(q)))-sum(GG(q,j,k)*OO(q,k,d) for k in range(no(q)))
@table(3,283,283)
def HH(q:Nat,c:Nat,d:Nat)->Real:
    return sum(sum(BB(q,a,j,c)*W1(q,a,j,d) for j in range(no(q)))-WX(q,a)*sum(XX(q,a,k,c)*XX(q,a,k,d) for k in range(no(q))) for a in range(na(q)))+sum(OO(q,j,c)*W2(q,j,d) for j in range(no(q)))
@table(3,9,6,120,283)
def CB(q:Nat,j:Nat,l:Nat,s:Nat,c:Nat)->Real:
    return sum(FC(6*q+l,a,s)*BR(q,j,c,a) for a in range(na(q)))
@table(18,8)
def XA(p:Nat,m:Nat)->Real:
    return (MG(p,m,pA(p),1)+xg(p))*pa(p)/(MG(p,m,pA(p),1)+xg(p)+pa(p))
@table(18,8)
def XW(p:Nat,m:Nat)->Real:
    return MG(p,m,pA(p),0)*p32(pi/(MG(p,m,pA(p),1)+xg(p)+pa(p)))
@table(18,3,8,8)
def XE(p:Nat,d:Nat,i:Nat,m:Nat)->Real:
    return -(MG(p,m,pA(p),1)*xg(p)/(MG(p,m,pA(p),1)+xg(p)))*(RR(pA(p),d+2)-xn(p,d,i))**2
@table(18,3,8,8)
def XC(p:Nat,d:Nat,i:Nat,m:Nat)->Real:
    return (MG(p,m,pA(p),1)*RR(pA(p),d+2)+xg(p)*xn(p,d,i))/(MG(p,m,pA(p),1)+xg(p))
def ferr(q:Nat,b:Nat)->Real:
    @table(nb(q),6,8)
    def red(c:Nat,l:Nat,m:Nat)->Real:
        return XA(6*q+l,m)*PM(off(q)+c,b,1)/(XA(6*q+l,m)+PM(off(q)+c,b,1))
    @table(nb(q),6,8)
    def pre(c:Nat,l:Nat,m:Nat)->Real:
        return XW(6*q+l,m)*PM(off(q)+c,b,0)*p32(cpi/(XA(6*q+l,m)+PM(off(q)+c,b,1)))
    @table(nb(q),6,3,8,8)
    def e(c:Nat,l:Nat,d:Nat,i:Nat,m:Nat)->Real:
        return exp(XE(6*q+l,d,i,m)-red(c,l,m)*(XC(6*q+l,d,i,m)-PM(off(q)+c,b,d+2))**2) if i<nd(6*q+l) else 0
    @table(nb(q),6,8,8)
    def e0(c:Nat,l:Nat,i:Nat,m:Nat)->Real:
        return pre(c,l,m)*e(c,l,0,i,m)
    def e3(c:Nat,l:Nat,i:Nat,j:Nat,k:Nat)->Real:
        return sum(e0(c,l,i,m)*e(c,l,1,j,m)*e(c,l,2,k,m) for m in range(8))
    @table(nb(q),6,120)
    def I0(c:Nat,l:Nat,s:Nat)->Real:
        return e3(c,l,xi(6*q+l,s,0),xi(6*q+l,s,1),xi(6*q+l,s,2)) if s<ns(6*q+l) else 0
    @table(6,120,nb(q))
    def I(l:Nat,s:Nat,c:Nat)->Real:
        return I0(c,l,s)
    @table(6,120,no(q))
    def fo(l:Nat,s:Nat,j:Nat)->Real:
        return sum(OO(q,j,c)*I(l,s,c) for c in range(nb(q)))
    @table(no(q),na(q))
    def fa(j:Nat,a:Nat)->Real:
        return sum(FC(6*q+l,a,s)*fo(l,s,j) for l in range(6) for s in range(ns(6*q+l)))
    @table(no(q))
    def fx(j:Nat)->Real:
        return sum(CB(q,j,l,s,c)*I(l,s,c) for l in range(6) for s in range(ns(6*q+l)) for c in range(nb(q)))
    return sum(((sum(OO(q,j,c)*fx(j)-sum(BR(q,j,c,a)*fa(j,a) for a in range(na(q))) for j in range(no(q))))-FD(q,b,c))**2/ep(q,c) for c in range(nb(q)))
assert all(all(0<ep(q,c) for c in range(nb(q))) and all(ferr(q,b)<=er(q,b) for b in range(NB())) for q in range(3))
# Functionals of the part outside the basis, and an integer Cholesky factor of their Gram matrix
def ug(j:Nat)->Nat: ...
def up(j:Nat)->Nat: ...
def PI(c:Nat,j:Nat)->Nat: ...
def NX()->Nat: ...
def sc(i:Nat)->Real: ...
def ps(c:Nat)->Real: ...
def XV(k:Nat,c:Nat)->Real: ...
def dv(k:Nat)->Real: ...
def mu1()->Real: ...
NF = NB()+NK()+NU()
NN = NB()+NF
def fg(j:Nat)->Nat:
    return 13 if j<NB()+NK() else ug(j-(NB()+NK()))
def fp(j:Nat)->Nat:
    return j if j<NB()+NK() else up(j-(NB()+NK()))
assert all(ug(j)<13 and up(j)<NB() for j in range(NU())) and all(0<sc(i) for i in range(NN)) and all(0<=kw(k) and kw(k)*(PD(NB()+k,1)/p32(pi/PD(NB()+k,1)))<=sc(NB()+(NB()+k))**2 for k in range(NK()))
@table(NF,16,5)
def FT(j:Nat,k:Nat,t:Nat)->Real:
    return gmul(UG(fg(j),k,0),UG(fg(j),k,1),UG(fg(j),k,2),UG(fg(j),k,3),UG(fg(j),k,4),PG(fp(j),0),PG(fp(j),1),PG(fp(j),2),PG(fp(j),3),PG(fp(j),4),t)
@table(NF,16)
def FW(j:Nat,k:Nat)->Real:
    return uc(fg(j),k)*ms(FT(j,k,0),FT(j,k,1),FT(j,k,2),FT(j,k,3),FT(j,k,4))
assert all(sc(NB()+j)*sum(abs(FW(j,k))*sqrt(sqrt(FT(j,k,1))) for k in range(un(fg(j))))<=5 for j in range(NF))
def cf(gw:Real,ga:Real,gx:Real,gy:Real,gz:Real,hw:Real,ha:Real,hx:Real,hy:Real,hz:Real)->Real:
    m = ga*ha/(ga+ha)
    return sqrt(m)*F2(m*d2(gw,ga,gx,gy,gz,hw,ha,hx,hy,hz))
def GR0(i:Nat,j:Nat)->Real:
    return kin(PG(i,0),PG(i,1),PG(i,2),PG(i,3),PG(i,4),PG(j,0),PG(j,1),PG(j,2),PG(j,3),PG(j,4)) if i<NB() else sum(uc(fg(i-NB()),k)*ov(FT(i-NB(),k,0),FT(i-NB(),k,1),FT(i-NB(),k,2),FT(i-NB(),k,3),FT(i-NB(),k,4),PG(j,0),PG(j,1),PG(j,2),PG(j,3),PG(j,4)) for k in range(un(fg(i-NB())))) if j<NB() else p32(cpi)/2*sum(FW(i-NB(),k)*FW(j-NB(),l)*cf(FT(i-NB(),k,0),FT(i-NB(),k,1),FT(i-NB(),k,2),FT(i-NB(),k,3),FT(i-NB(),k,4),FT(j-NB(),l,0),FT(j-NB(),l,1),FT(j-NB(),l,2),FT(j-NB(),l,3),FT(j-NB(),l,4)) for k in range(un(fg(i-NB()))) for l in range(un(fg(j-NB()))))
@table(NN,NN)
def GR(i:Nat,j:Nat)->Real:
    return sc(i)*sc(j)*GR0(i,j)+(NN*0.0000000000000011 if i==j else 0) if j<=i else 0
def rnd(x:Real,i:Nat,k:Nat)->Nat:
    return i if k==0 else rnd(x,i if x<i+2**(k-1) else i+2**(k-1),k-1)
def mid(a:Nat,b:Nat)->Nat:
    return (a//67108864)*(b%67108864)+(a%67108864)*(b//67108864)
def ch1(a:Nat,b:Nat)->Nat:
    return (a//67108864)*(b//67108864)+562949953421312-16777216*(a//67108864+b//67108864)
def ch2(a:Nat,b:Nat)->Nat:
    return mid(a,b)+(a%67108864)*(b%67108864)//67108864+2251799813685248-16777216*(a%67108864+b%67108864)
def quant(x:Real)->Nat:
    return rnd((x+1)*1125899906842624+0.5,0,51)
@table(NN,NN)
def QQ(i:Nat,j:Nat)->Nat:
    return quant((GR(i,j)-(sum(sum(ch1(QQ(i,j//8*t+k),QQ(j,j//8*t+k)) if j//8*t+k<j else 0 for k in range((j-j//8*7 if t==7 else j//8)))/281474976710656+sum(ch2(QQ(i,j//8*t+k),QQ(j,j//8*t+k)) if j//8*t+k<j else 0 for k in range((j-j//8*7 if t==7 else j//8)))/18889465931478580854784 for t in range(8))-j-j/8388608))/(QQ(j,j)/1125899906842624-1)) if j<i else quant(sqrt(GR(i,j)-sum((QQ(i,k)/1125899906842624-1)**2 for k in range(j)))) if j==i else 1125899906842624
def qdot(i:Nat,j:Nat)->Real:
    return sum((QQ(i,k)//67108864)*(QQ(j,k)//67108864) for k in range(j+1))/281474976710656+sum(mid(QQ(i,k),QQ(j,k)) for k in range(j+1))/18889465931478580854784+sum((QQ(i,k)%67108864)*(QQ(j,k)%67108864) for k in range(j+1))/1267650600228229401496703205376+(real(j+1)-sum(QQ(i,k)+QQ(j,k) for k in range(j+1))/1125899906842624)
assert all(abs(qdot(i,j)-GR(i,j))<=0.000000000000001 if j<=i else QQ(i,j)==1125899906842624 for i in range(NN) for j in range(NN))
@table(NN,NF)
def QT(i:Nat,j:Nat)->Nat:
    return 1125899906842624 if i<NB() else QQ(NB()+j,i)
@table(NN,NK())
def QK(i:Nat,k:Nat)->Nat:
    return QT(i,NB()+k)
@table(NN,NU())
def QU(i:Nat,k:Nat)->Nat:
    return QT(i,NB()+NK()+k)
def kdo(i:Nat,j:Nat)->Real:
    return sum((QK(i,k)//67108864)*(QK(j,k)//67108864) for k in range(NK()))/281474976710656+sum(mid(QK(i,k),QK(j,k)) for k in range(NK()))/18889465931478580854784+sum((QK(i,k)%67108864)*(QK(j,k)%67108864) for k in range(NK()))/1267650600228229401496703205376+(real(NK())-sum(QK(i,k)+QK(j,k) for k in range(NK()))/1125899906842624)
@table(NN)
def nz(i:Nat)->Nat:
    return sum(0 if QK(i,k)==1125899906842624 else 1 for k in range(NK()))
@table(NN,NN)
def KD(i:Nat,j:Nat)->Real:
    return (0 if nz(i)==0 or nz(j)==0 else kdo(i,j)) if j<=i else 0
def kdot(i:Nat,j:Nat)->Real:
    return KD(max(i,j),min(i,j))
def udot(i:Nat,j:Nat)->Real:
    return sum((PI(i,k)//67108864)*(QU(j,k)//67108864) for k in range(NU()))/281474976710656+sum(mid(PI(i,k),QU(j,k)) for k in range(NU()))/18889465931478580854784+sum((PI(i,k)%67108864)*(QU(j,k)%67108864) for k in range(NU()))/1267650600228229401496703205376+(real(NU())-sum(PI(i,k)+QU(j,k) for k in range(NU()))/1125899906842624)
@table(NB(),NU())
def PU(c:Nat,j:Nat)->Real:
    return sc(NB()+(NB()+NK()+j))*(ps(c)*(PI(c,j)/1125899906842624-1))
@table(NU(),NB())
def WU(j:Nat,c:Nat)->Real:
    return sum(abs(uc(ug(j),k))*ov(UG(ug(j),k,0),UG(ug(j),k,1),UG(ug(j),k,2),UG(ug(j),k,3),UG(ug(j),k,4),PM(up(j),c,0),PM(up(j),c,1),PM(up(j),c,2),PM(up(j),c,3),PM(up(j),c,4)) for k in range(un(ug(j))))
@table(NB(),NU())
def WP(c:Nat,j:Nat)->Real:
    return 2*WU(j,c)-sum(WU(j,up(k))*PU(c,k) if ug(k)==ug(j) else 0 for k in range(NU()))
kt = 1/2-4*sum(hd(A) for A in range(6))
@table(NB(),NB())
def UU(a:Nat,b:Nat)->Real:
    return sum((uc(g,k)-5*abs(uc(g,k)))*ov(UG(g,k,0),UG(g,k,1),UG(g,k,2),UG(g,k,3),UG(g,k,4),PM(a,b,0),PM(a,b,1),PM(a,b,2),PM(a,b,3),PM(a,b,4)) for g in range(13) for k in range(un(g))) if b<=a else 0
@table(NB(),NB())
def M1(a:Nat,b:Nat)->Real:
    return kt*kin(PG(a,0),PG(a,1),PG(a,2),PG(a,3),PG(a,4),PG(b,0),PG(b,1),PG(b,2),PG(b,3),PG(b,4))+UU(max(a,b),min(a,b))-2*c0(1)*SS(a,b)+5*sum(PU(a,j)*WP(b,j) for j in range(NU()))-(sum(er(q,a) for q in range(3))/2 if a==b else 0)
@table(2*NB(),NB())
def LA(i:Nat,c:Nat)->Real:
    return (SS(c,i) if i<NB() else 0)+1/sc(NB()+c)*(QT(i,c)/1125899906842624-1)
@table(3,2*NB(),283)
def YY(q:Nat,j:Nat,c:Nat)->Real:
    return 1/2*sum(HH(q,c,d)*LA(j,off(q)+d) for d in range(nb(q)))-NB()*ep(q,c)/2*LA(j,off(q)+c)+(FD(q,j,c) if j<NB() else 0)
@table(2*NB(),NX())
def XL(i:Nat,k:Nat)->Real:
    return sum(XV(k,c)*LA(i,c) for c in range(NB()))
@table(NX(),NB())
def XS(k:Nat,c:Nat)->Real:
    return sum(XV(k,d)*SS(c,d) for d in range(NB()))
@table(NX(),NX())
def XO(k:Nat,l:Nat)->Real:
    return sum(XV(k,c)*XS(l,c) for c in range(NB()))
@table(2*NB(),2*NB())
def M2(i:Nat,j:Nat)->Real:
    return sum(LA(i,off(q)+c)*YY(q,j,c) for q in range(3) for c in range(nb(q)))+sum((mu1()+dv(k))*(XL(i,k)*XL(j,k)) for k in range(NX()))
def MM(i:Nat,j:Nat)->Real:
    return (M1(i,j) if i<NB() and j<NB() else 0)+(M2(i,j) if i<2*NB() and j<2*NB() else 0)+2*(ps(i)*udot(i,j) if i<NB() else 0)-kdot(i,j)+((0 if i<NB() else kt-c0(0)/2) if i==j else 0)
assert 0<=c0(1) and c0(0)/2<=kt and 0<=mu1() and all(0<=dv(k) for k in range(NX())) and psd(NX(),lambda k,l:(real(1) if k==l else 0)-XO(k,l))
assert psd(NN,lambda i,j:MM(i,j))
mu = mu1()+2*c0(1)-sum(u0(A) for A in range(6))
assert -368.6593 <= show(EN-DJ/2-28*mu-sum(dv(k)*(2*XO(k,k)) for k in range(NX()))-0.0000378)
assert hd(6)==0
assert all(0<QQ(i,i)/1125899906842624-1 for i in range(NB()))
assert all(un(g)<=16 for g in range(13))
```

The certificate's arrays, by value or by size: hn = 84; HG: 84 × 5; HC: 14 × 84; pw: 42; pb: 42; jc: 42 × 6 × 9; uc: 14 × 16; ua: 14 × 16; xn: 18 × 3 × 8; FC: 18 × 170 × 120; OO: 3 × 9 × 283; PP: 3 × 170 × 9 × 9; XX: 3 × 170 × 9 × 283; pa: 42; tau: 42; ja: 42 × 6 × 9; xg: 18; eta: 3 × 170; ep: 3 × 283; jn: 42 × 6; un = [11, 16, 8, 14, 7, 11, 3, 11, 3, 9, 3, 9, 15, 1]; uA: 14 × 16; ns = [84, 120, 120, 84, 56, 35, 84, 84, 56, 35, 0, 0, 35, 35, 0, 0, 0, 0]; nd = [7, 8, 8, 7, 6, 5, 7, 7, 6, 5, 0, 0, 5, 5, 0, 0, 0, 0]; xi: 18 × 120 × 3; na = [170, 100, 30]; no = [9, 5, 1]; nb = [283, 167, 65]; rho = [0.0001, 8e-05, 0.0001]; cw = [0.7958097345080192, 1.378376846362185, 2.3874187298755634, 4.135130539086032, 7.162614302436171, 12.40601188683896]; u0: 6; hd: 7; gn = [1900, 1551, 1059, 610, 570, 586, 839]; gs: 7 × 1901; NB = 790; NK = 1118; PD: 1908 × 5; kw: 1118; c0 = [0.7998055584321107, 1e-11]; tn = [2899, 19285]; lo: 2 × 19285 × 3; hi: 2 × 19285 × 3; tch: 2 × 19285; tax: 2 × 19285; tol: 2 × 19285; off = [0, 283, 450]; sc: 3762; up: 1064; ug: 1064; NU = 1064; ps: 790; PI: 790 × 1064; FD: 3 × 790 × 283; er: 3 × 790; NX = 92; XV: 92 × 790; dv: 92; mu1 = 0.008790510629653366.

The calls to `show` printed:

```text
[-352.4645002624281754798032 +/- 1.11e-12]
[-368.6588980505395104279701 +/- 2.30e-23]
```

## Proof

Comments that start with `-->` or `/->` are Lean's own output: what is new in the first goal and its hypotheses before the next tactic, apart from very long entries. In them, … is a subterm that hasn't changed since that goal or hypothesis was last shown.

```lean
noncomputable section
namespace Z
open MeasureTheory Finset Real
abbrev S := SchwartzMap Space ℝ
abbrev Cb := BoundedContinuousFunction Space ℝ
def sm (u v : S) : S := SchwartzMap.pairing (ContinuousLinearMap.mul ℝ ℝ) u v
@[simp] lemma sm_apply (u v : S) (x) : sm u v x = u x * v x := rfl
@[simp] lemma S_sum {ι} (s : Finset ι) (u : ι → S) (x) : (∑ i ∈ s, u i) x = ∑ i ∈ s, u i x := by simp
lemma int2 (u v : S) : Integrable fun x => u x * v x := (sm u v).integrable
lemma int3 (f : Cb) (u v : S) : Integrable fun x => f x * (u x * v x) :=
  (int2 u v).bdd_mul f.continuous.aestronglyMeasurable (.of_forall f.norm_coe_le_norm)
abbrev BF := S →ₗ[ℝ] S →ₗ[ℝ] ℝ
def wf (f : Cb) : BF := LinearMap.mk₂ ℝ (fun u v => ∫ x, f x * (u x * v x))
  (fun a b c => by rw [← integral_add (int3 ..) (int3 ..)]; congr; ext; simp; ring)
  (fun a b c => by rw [← integral_smul]; congr; ext; simp; ring)
  (fun a b c => by rw [← integral_add (int3 ..) (int3 ..)]; congr; ext; simp; ring)
  (fun a b c => by rw [← integral_smul]; congr; ext; simp; ring)
lemma wf_def (f u v) : wf f u v = ∫ x, f x * (u x * v x) := rfl
def ip : BF := wf 1
lemma ip_def (u v) : ip u v = ∫ x, u x * v x := by simp [ip, wf_def]
lemma wf_comm (f u v) : wf f u v = wf f v u := by simp [wf_def, mul_comm]
lemma ip_comm (u v) : ip u v = ip v u := wf_comm ..
lemma ip_pos (u) : 0 ≤ ip u u := by rw [ip_def]; /-> ⊢ 0 ≤ ∫ (x : Space), u x * u x -/ exact integral_nonneg fun _ => mul_self_nonneg _
section
variable {X : Type*} [MeasureSpace X] {f g : X → ℝ} {a b : ℝ}
structure HI (f : X → ℝ) (a : ℝ) : Prop where
  i : Integrable f
  e : ∫ x, f x = a
lemma HI.add (h : HI f a) (k : HI g b) : HI (fun x => f x + g x) (a+b) := ⟨h.i.add k.i, by rw [integral_add h.i k.i, h.e, k.e]⟩
lemma HI.sub (h : HI f a) (k : HI g b) : HI (fun x => f x - g x) (a-b) := ⟨h.i.sub k.i, by rw [integral_sub h.i k.i, h.e, k.e]⟩
lemma HI.mul (h : HI f a) (c : ℝ) : HI (fun x => c * f x) (c*a) := ⟨h.i.const_mul c, by rw [integral_const_mul, h.e]⟩
lemma HI.sum {ι} (s : Finset ι) {f : ι → X → ℝ} {a : ι → ℝ} (h : ∀ i ∈ s, HI (f i) (a i)) : HI (fun x => ∑ i ∈ s, f i x) (∑ i ∈ s, a i) := …  -- left out, as it's much like another proof
lemma HI.sum' {ι} (s : Finset ι) {f : ι → X → ℝ} {a : ι → ℝ} (h : ∀ i, HI (f i) (a i)) : HI (fun x => ∑ i ∈ s, f i x) (∑ i ∈ s, a i) := HI.sum s fun i _ => h i
lemma HI.le (h : HI f a) (k : HI g b) (l : ∀ x, f x ≤ g x) : a ≤ b := h.e ▸ k.e ▸ integral_mono h.i k.i l
lemma HI.pos (h : HI f a) (l : ∀ x, 0 ≤ f x) : 0 ≤ a := h.e ▸ integral_nonneg l
lemma HI.cg (h : HI f a) (l : ∀ x, f x = g x) (e : a = b) : HI g b := by rwa [← funext l, ← e]
lemma hI (h : Integrable f) : HI f (∫ x, f x) := ⟨h, rfl⟩
end
lemma hwf (f : Cb) (u v : S) : HI (fun x => f x * (u x * v x)) (wf f u v) := ⟨int3 .., rfl⟩
lemma hip (u v : S) : HI (fun x => u x * v x) (ip u v) := ⟨int2 .., (ip_def ..).symm⟩
lemma wf_sum {ι} (s : Finset ι) (f : ι → Cb) (u v) : wf (∑ i ∈ s, f i) u v = ∑ i ∈ s, wf (f i) u v := by
  rw [← (HI.sum' s fun i => hwf (f i) u v).e]; /-> ⊢ ((wf (∑ i ∈ s, f i)) u) v = ∫ (x : Space), ∑ i ∈ s, (f i) x * (u x * v x) -/ simp [wf_def, sum_mul]
lemma wf_smul (c : ℝ) (f : Cb) (u v) : wf (c • f) u v = c * wf f u v := by
  simp [wf_def, mul_assoc, integral_const_mul]
def ee (k : Fin 3) : Space := EuclideanSpace.single k 1
def D (k : Fin 3) : S →ₗ[ℝ] S := (LineDeriv.lineDerivOpCLM ℝ S (ee k) : S →L[ℝ] S).toLinearMap
lemma D_apply (k) (u : S) (x) : D k u x = fderiv ℝ u x (ee k) := rfl
def kf : BF := ∑ k, ip.compl₁₂ (D k) (D k)
lemma kf_def (u v) : kf u v = ∑ k, ip (D k u) (D k v) := by simp [kf]
lemma kf_comm (u v) : kf u v = kf v u := by simp only [kf_def, ip_comm]
lemma kf_pos (u) : 0 ≤ kf u u := by rw [kf_def]; /-> ⊢ 0 ≤ ∑ k, (ip ((D k) u)) ((D k) u) -/ exact sum_nonneg fun _ _ => ip_pos _
lemma ibp (k u v) : ip u (D k v) = - ip (D k u) v := by
  rw [ip_def, ip_def]; /-> ⊢ ∫ (x : Space), u x * ((D k) v) x = -∫ (x : Space), ((D k) u) x * v x -/ exact SchwartzMap.integral_mul_lineDerivOp_right_eq_neg_left u v (ee k)
lemma lined {E} [NormedAddCommGroup E] [NormedSpace ℝ E] {f : E → ℝ} {x : E} (h : DifferentiableAt ℝ f x) (v) :
    HasDerivAt (fun t : ℝ => f (x + t • v)) (fderiv ℝ f x v) 0 := h.hasFDerivAt.hasLineDerivAt v
lemma nsq (x : Space) : ‖x‖^2 = x 0^2 + x 1^2 + x 2^2 := by simp [EuclideanSpace.norm_sq_eq, Fin.sum_univ_three]
lemma dnsq (x c : Space) (k) : HasDerivAt (fun t : ℝ => ‖x + t • ee k - c‖^2) (2*(x k - c k)) 0 := by
  have := ((((hasDerivAt_id (0:ℝ)).smul_const (ee k)).const_add x).sub_const c).norm_sq
  simpa [ee, EuclideanSpace.inner_single_right] using this
lemma dco (x c : Space) (k) : HasDerivAt (fun t : ℝ => (x + t • ee k) k - c k) 1 0 := by
  simpa [ee] using ((hasDerivAt_id' (0:ℝ)).const_add (x k)).sub_const (c k)
def gS (a : ℝ) (h : 0 < a) (c : Space) : S where
  toFun x := exp (-a * ‖x-c‖^2)
  smooth' := (contDiff_const.mul ((contDiff_id.sub contDiff_const).norm_sq ℝ)).exp
  decay' k n := by
    --> ⊢ ∃ C, ∀ (x : Space), ‖x‖ ^ k * ‖iteratedFDeriv ℝ n (fun x => rexp (-a * ‖x - c‖ ^ 2)) x‖ ≤ C
    have t : Function.HasTemperateGrowth fun x : Space => -a * ‖x-c‖^2 :=
      (Function.HasTemperateGrowth.const _).mul ((Function.hasTemperateGrowth_norm_sq Space).comp (f := fun x => x - c) (by fun_prop))
    obtain ⟨m, C, hC, H⟩ := t.norm_iteratedFDeriv_le_uniform n
    --> m : ℕ;  C : ℝ;  hC : 0 ≤ C
    --> H : ∀ N ≤ n, ∀ (x : Space), ‖iteratedFDeriv ℝ N (fun x => -a * ‖x - c‖ ^ 2) x‖ ≤ C * (1 + ‖x‖) ^ m
    set p := k + m*n
    refine ⟨n.factorial * (C+1)^n * exp (p*‖c‖ + p^2/(4*a)), fun x => ?_⟩
    --> x : Space  ⊢ … ≤ ↑n.factorial * (C + 1) ^ n * rexp (↑p * ‖c‖ + ↑p ^ 2 / (4 * a))
    have o : 1 ≤ (1+‖x‖)^m := one_le_pow₀ (by simp)
    have := norm_iteratedFDeriv_comp_le (g := exp) (n := n) contDiff_exp t.1 (by exact_mod_cast le_top) x (C := exp (-a*‖x-c‖^2)) (D := (C+1)*(1+‖x‖)^m)
      (fun i _ => by simp [norm_iteratedFDeriv_eq_norm_iteratedDeriv, iteratedDeriv_eq_iterate, Real.iter_deriv_exp])
      (fun i h1 hi => (H i hi x).trans (le_trans (by nlinarith) (le_self_pow₀ (by nlinarith) (by omega))))
    --> this : ‖iteratedFDeriv ℝ n (rexp ∘ fun x => -a * ‖x - c‖ ^ 2) x‖ ≤ ↑n.factorial * rexp (-a * ‖x - c‖ ^ 2) * ((C + 1) * (1 + ‖x‖) ^ m) ^ n
    calc _ ≤ exp ‖x‖^k * (n.factorial * exp (-a*‖x-c‖^2) * ((C+1)*exp ‖x‖^m)^n) := by
          have e := add_one_le_exp ‖x‖
          --> e : ‖x‖ + 1 ≤ rexp ‖x‖
          gcongr ?_ ^ _ * ?_; /-> ⊢ ‖x‖ ≤ rexp ‖x‖ -/ linarith
          --> ⊢ … ≤ … * ((C + 1) * rexp ‖x‖ ^ m) ^ n
          refine this.trans ?_; gcongr; /-> ⊢ 1 + ‖x‖ ≤ rexp ‖x‖ -/ linarith
      _ = n.factorial * (C+1)^n * exp (p*‖x‖ + -a*‖x-c‖^2) := by rw [exp_add, exp_nat_mul, mul_pow]; simp only [p]; /-> ⊢ rexp ‖x‖ ^ k * (… * ((C + 1) ^ n * (rexp ‖x‖ ^ m) ^ n)) = ↑n.factorial * (C + 1) ^ n * (rexp ‖x‖ ^ (k + m * n) * rexp (-a * ‖x - c‖ ^ 2)) -/ ring
      _ ≤ _ := by
        gcongr _ * exp ?_
        --> ⊢ ↑p * ‖x‖ + -a * ‖x - c‖ ^ 2 ≤ ↑p * ‖c‖ + ↑p ^ 2 / (4 * a)
        have := mul_le_mul_of_nonneg_left (norm_sub_norm_le x c) (Nat.cast_nonneg (α := ℝ) p)
        --> this : ↑p * (‖x‖ - ‖c‖) ≤ ↑p * ‖x - c‖
        have : p*‖x-c‖ - a*‖x-c‖^2 ≤ p^2/(4*a) := by rw [le_div_iff₀ (by positivity)]; /-> ⊢ (↑p * ‖x - c‖ - a * ‖x - c‖ ^ 2) * (4 * a) ≤ ↑p ^ 2 -/ nlinarith [sq_nonneg (p - 2*a*‖x-c‖)]
        linarith
structure G where (w a x y z : ℝ)
def p32 (x : ℝ) := x * √x
lemma p32_mul {x y : ℝ} (h : 0 ≤ x) : p32 x * p32 y = p32 (x*y) := by simp only [p32, sqrt_mul h]; ring
namespace G
def c (g : G) : Space := !₂[g.x, g.y, g.z]
def f (g : G) (x : Space) := g.w * exp (-g.a * ‖x-g.c‖^2)
def s (g : G) : S := if h : 0 < g.a then g.w • gS g.a h g.c else 0
def b (g : G) : Cb := if 0 < g.a then g.s.toBoundedContinuousFunction else .const _ g.w
variable {g h k : G}
lemma s_ap (p : 0 < g.a) (x) : g.s x = g.f x := by rw [s, dif_pos p]; /-> ⊢ (g.w • gS g.a p g.c) x = g.f x -/ rfl
lemma b_ap (p : 0 ≤ g.a) (x) : g.b x = g.f x := by
  rcases p.eq_or_lt with p | p
  --> p : 0 = g.a
  · simp [b, f, ← p]
  --> p : 0 < g.a
  · simp [b, p, s_ap]
def d2 (g h : G) := (g.x-h.x)^2 + (g.y-h.y)^2 + (g.z-h.z)^2
lemma d2_eq (g h : G) : d2 g h = ‖g.c-h.c‖^2 := by simp [nsq, d2, c]
def mul (g h : G) : G := ⟨g.w*h.w*exp (-(g.a*h.a/(g.a+h.a))*d2 g h), g.a+h.a, (g.a*g.x+h.a*h.x)/(g.a+h.a), (g.a*g.y+h.a*h.y)/(g.a+h.a), (g.a*g.z+h.a*h.z)/(g.a+h.a)⟩
lemma mul_f (p : 0 < g.a+h.a) (x) : (mul g h).f x = g.f x * h.f x := by
  simp only [f, mul]; rw [mul_mul_mul_comm g.w (exp _), mul_assoc, ← exp_add, ← exp_add]; congr 2
  --> ⊢ -(g.a * h.a / (g.a + h.a)) * g.d2 h + -(g.a + h.a) * ‖x - { w := g.w * h.w * rexp (-(g.a * h.a / (g.a + h.a)) * g.d2 h), a := g.a + h.a, x := (g.a * g.x + h.a * h.x) / (g.a + h.a), y := (g.a * g.y + h.a * h.y) / (g.a + h.a), z := (g.a * g.z + h.a * h.z) / (g.a + h.a) }.c‖ ^ 2 = -g.a * ‖x - g.c‖ ^ 2 + -h.a * ‖x - h.c‖ ^ 2
  simp [nsq, c, d2]; field_simp; ring
lemma int (p : 0 < g.a) : ∫ x, g.f x = g.w * p32 (π/g.a) := by
  simp only [f]; rw [integral_const_mul, integral_sub_right_eq_self (fun x : Space => exp (-g.a*‖x‖^2)), GaussianFourier.integral_rexp_neg_mul_sq_norm p, p32, sqrt_eq_rpow, ← rpow_one_add' (by positivity) (by norm_num)]
  --> ⊢ g.w * (π / g.a) ^ (↑(Module.finrank ℝ Space) / 2) = g.w * (π / g.a) ^ (1 + 1 / 2)
  norm_num
def ov (g h : G) := (mul g h).w * p32 (π/(g.a+h.a))
lemma int_mul (p : 0 < g.a+h.a) : ∫ x, g.f x * h.f x = ov g h := by
  simp_rw [← mul_f p]; /-> ⊢ ∫ (x : Space), (g.mul h).f x = g.ov h -/ exact int (g := mul g h) p
lemma ip_eq (p : 0 < g.a) (q : 0 < h.a) : ip g.s h.s = ov g h := by
  simp only [ip_def, s_ap p, s_ap q, int_mul (add_pos p q)]
lemma wf_eq (r : 0 ≤ k.a) (p : 0 < g.a) (q : 0 < h.a) : wf k.b g.s h.s = ov k (mul g h) := by
  simp only [wf_def, s_ap p, s_ap q, b_ap r, ← mul_f (add_pos p q)]; /-> ⊢ ∫ (x : Space), k.f x * (g.mul h).f x = k.ov (g.mul h) -/ exact int_mul (by simp only [mul]; /-> ⊢ 0 < k.a + (g.a + h.a) -/ positivity)
lemma wf_eq' (r : 0 ≤ k.a) (p : 0 < g.a) (q : 0 < h.a) : wf k.b g.s h.s = ov (mul k g) h := by
  simp only [wf_def, s_ap p, s_ap q, b_ap r, ← mul_assoc, ← mul_f (add_pos_of_nonneg_of_pos r p)]; /-> ⊢ ∫ (x : Space), (k.mul g).f x * h.f x = (k.mul g).ov h -/ exact int_mul (by simp only [mul]; /-> ⊢ 0 < k.a + g.a + h.a -/ positivity)
def pt (w a : ℝ) (x : Space) : G := ⟨w, a, x 0, x 1, x 2⟩
@[simp] lemma pt_c (w a x) : (pt w a x).c = x := by ext i; /-> i : Fin 3  ⊢ (pt w a x).c.ofLp i = x.ofLp i -/ fin_cases i <;> rfl
lemma pt_f (w a c x) : (pt w a c).f x = w * exp (-a*‖x-c‖^2) := by rw [f, pt_c]; /-> ⊢ (pt w a c).w * rexp (-(pt w a c).a * ‖x - c‖ ^ 2) = w * rexp (-a * ‖x - c‖ ^ 2) -/ rfl
def conv (a : ℝ) (g : G) : G := ⟨g.w * p32 (π/(g.a+a)), g.a*a/(g.a+a), g.x, g.y, g.z⟩
lemma ov_pt (g : G) (a x) : ov g (pt 1 a x) = (conv a g).f x := by
  simp only [ov, mul, d2_eq, pt_c]; rw [norm_sub_rev]; simp only [pt, conv, f, c]; /-> ⊢ g.w * 1 * rexp (-(g.a * a / (g.a + a)) * ‖x - !₂[g.x, g.y, g.z]‖ ^ 2) * p32 (π / (g.a + a)) = g.w * p32 (π / (g.a + a)) * rexp (-(g.a * a / (g.a + a)) * ‖x - !₂[g.x, g.y, g.z]‖ ^ 2) -/ ring
lemma D_s (p : 0 < g.a) (k x) : D k g.s x = -2*g.a*(x k - g.c k) * g.s x := by
  refine (lined g.s.differentiableAt (ee k)).unique ?_
  --> ⊢ HasDerivAt (fun t => g.s (x + t • ee k)) (-2 * g.a * (x.ofLp k - g.c.ofLp k) * g.s x) 0
  simp only [s_ap p, f]
  --> ⊢ HasDerivAt (fun t => g.w * rexp (-g.a * ‖x + t • ee k - g.c‖ ^ 2)) (-2 * g.a * (x.ofLp k - g.c.ofLp k) * (g.w * rexp (-g.a * ‖x - g.c‖ ^ 2))) 0
  exact (((dnsq x g.c k).const_mul (-g.a)).exp.const_mul g.w).congr_deriv (by simp; /-> ⊢ g.w * (rexp (-(g.a * ‖x - g.c‖ ^ 2)) * (g.a * (2 * (x.ofLp k - g.c.ofLp k)))) = 2 * g.a * (x.ofLp k - g.c.ofLp k) * (g.w * rexp (-(g.a * ‖x - g.c‖ ^ 2))) -/ ring)
lemma DD_s (p : 0 < g.a) (k x) : D k (D k g.s) x = -2*g.a*(g.s x + (x k - g.c k) * D k g.s x) := by
  refine (lined (D k g.s).differentiableAt (ee k)).unique ?_
  --> ⊢ HasDerivAt (fun t => ((D k) g.s) (x + t • ee k)) (-2 * g.a * …) 0
  rw [D_apply k g.s x]; simp only [D_s p]
  --> ⊢ HasDerivAt (fun t => -2 * g.a * ((x + t • ee k).ofLp k - g.c.ofLp k) * g.s (x + t • ee k)) (-2 * g.a * (g.s x + (x.ofLp k - g.c.ofLp k) * (fderiv ℝ (⇑g.s) x) (ee k))) 0
  exact (((dco x g.c k).const_mul (-2*g.a)).mul (lined g.s.differentiableAt (ee k))).congr_deriv (by simp; /-> ⊢ -(2 * g.a * g.s x) + -(2 * g.a * (x.ofLp k - g.c.ofLp k) * (fderiv ℝ (⇑g.s) x) (ee k)) = -(2 * g.a * …) -/ ring)
def kin (g h : G) := ov g h * (g.a*h.a/(g.a+h.a)) * (6 - 4*(g.a*h.a/(g.a+h.a))*d2 g h)
lemma kf_eq (p : 0 < g.a) (q : 0 < h.a) : kf g.s h.s = kin g h := by
  have this (k) : ip (D k g.s) (D k h.s) = ip g.s h.s * (g.a*h.a/(g.a+h.a)) * (2 - 4*(g.a*h.a/(g.a+h.a))*(g.c k-h.c k)^2) := by
    have A : h.a * ip (D k g.s) h.s - g.a * ip g.s (D k h.s) = 2*g.a*h.a*(g.c k-h.c k) * ip g.s h.s := by
      rw [← (((hip _ _).mul _).sub ((hip _ _).mul _)).e, ← ((hip _ _).mul _).e]; congr 1; ext x; simp only [D_s p, D_s q]; /-> x : Space  ⊢ h.a * (-2 * g.a * (x.ofLp k - g.c.ofLp k) * g.s x * h.s x) - g.a * (g.s x * (-2 * h.a * (x.ofLp k - h.c.ofLp k) * h.s x)) = … * (g.s x * h.s x) -/ ring
    have B : h.a * ip (D k (D k g.s)) h.s - g.a * ip (D k g.s) (D k h.s) = 2*g.a*h.a*(g.c k-h.c k) * ip (D k g.s) h.s - 2*g.a*h.a*ip g.s h.s := by
      rw [← (((hip _ _).mul _).sub ((hip _ _).mul _)).e, ← (((hip _ _).mul _).sub ((hip _ _).mul _)).e]; congr 1; ext x; simp only [DD_s p, D_s p, D_s q]; /-> x : Space  ⊢ h.a * (-2 * g.a * (g.s x + (x.ofLp k - g.c.ofLp k) * (-2 * g.a * (x.ofLp k - g.c.ofLp k) * g.s x)) * h.s x) - g.a * (-2 * g.a * (x.ofLp k - g.c.ofLp k) * g.s x * (-2 * h.a * (x.ofLp k - h.c.ofLp k) * h.s x)) = … * (-2 * g.a * (x.ofLp k - g.c.ofLp k) * g.s x * h.s x) - 2 * g.a * h.a * (g.s x * h.s x) -/ ring
    have C := ibp k (D k g.s) h.s
    --> C : (ip ((D k) g.s)) ((D k) h.s) = -(ip ((D k) ((D k) g.s))) h.s
    rw [ibp] at A; field_simp
    --> A : h.a * (ip ((D k) g.s)) h.s - g.a * -(ip ((D k) g.s)) h.s = …
    --> ⊢ (ip ((D k) g.s)) ((D k) h.s) * (g.a + h.a) ^ 2 = (ip g.s) h.s * g.a * h.a * ((g.a + h.a) * 2 - g.a * h.a * 4 * (g.c.ofLp k - h.c.ofLp k) ^ 2)
    linear_combination -(g.a+h.a)*B + (g.a+h.a)*h.a*C - 2*g.a*h.a*(g.c k-h.c k)*A
  simp [kf_def, this, Fin.sum_univ_three, kin, d2, c, ip_eq p q]; /-> ⊢ g.ov h * (g.a * h.a / (g.a + h.a)) * (2 - 4 * (g.a * h.a / (g.a + h.a)) * (g.x - h.x) ^ 2) + g.ov h * (g.a * h.a / (g.a + h.a)) * (2 - 4 * (g.a * h.a / (g.a + h.a)) * (g.y - h.y) ^ 2) + g.ov h * (g.a * h.a / (g.a + h.a)) * (2 - 4 * (g.a * h.a / (g.a + h.a)) * (g.z - h.z) ^ 2) = g.ov h * (g.a * h.a / (g.a + h.a)) * (6 - 4 * (g.a * h.a / (g.a + h.a)) * ((g.x - h.x) ^ 2 + (g.y - h.y) ^ 2 + (g.z - h.z) ^ 2)) -/ ring
end G
open G
lemma sing (n : ℕ) (hn : n < 3) {f : Space → ℝ} (hf : Integrable f) {C} (hC : ∀ x, |f x| ≤ C) :
    ∃ K, ∀ c, Integrable (fun x => f x / ‖x-c‖^n) ∧ ∫ x, ‖f x / ‖x-c‖^n‖ ≤ K := by
  have i : IntegrableOn (fun x : Space => 1/‖x‖^n) (Metric.ball 0 1) :=
    integrableOn_ball_of_norm_le_rpow (C := 1) (α := n) (by simp) (by simpa using hn) (.of_forall fun x => by simp) (Measurable.aestronglyMeasurable (by fun_prop))
  have j := (i.integrable_indicator measurableSet_ball)
  --> j : Integrable ((Metric.ball 0 1).indicator fun x => 1 / ‖x‖ ^ n) volume
  set k := (Metric.ball (0:Space) 1).indicator fun x => 1/‖x‖^n
  refine ⟨(∫ x, |f x|) + C * ∫ x, k x, fun c => ?_⟩
  --> c : Space  ⊢ … ∧ ∫ (x : Space), ‖f x / ‖x - c‖ ^ n‖ ≤ (∫ (x : Space), |f x|) + C * ∫ (x : Space), k x
  have h := (hI hf.abs).add (HI.mul ⟨j.comp_sub_right c, integral_sub_right_eq_self k c⟩ C)
  --> h : HI (fun x => |f x| + C * k (x - c)) ((∫ (x : Space), |f x|) + C * ∫ (x : Space), k x ∂volume)
  have b (x) : ‖f x / ‖x-c‖^n‖ ≤ |f x| + C * k (x-c) := by
    simp [k, Set.indicator]; split_ifs with h
    --> h : ‖x - c‖ < 1  ⊢ |f x| / ‖x - c‖ ^ n ≤ |f x| + C * (‖x - c‖ ^ n)⁻¹
    · rw [← div_eq_mul_inv]; /-> ⊢ |f x| / ‖x - c‖ ^ n ≤ |f x| + C / ‖x - c‖ ^ n -/ exact le_add_of_nonneg_of_le (abs_nonneg _) (by gcongr; /-> ⊢ |f x| ≤ C -/ exact hC x)
    --> h : ¬‖x - c‖ < 1  ⊢ |f x| / ‖x - c‖ ^ n ≤ |f x| + 0
    · simpa using div_le_self (abs_nonneg (f x)) (one_le_pow₀ (not_lt.1 h))
  have := h.i.mono' (hf.aemeasurable.div (by fun_prop)).aestronglyMeasurable (.of_forall b)
  --> this : Integrable (f / fun x => ‖x - c‖ ^ n) volume
  exact ⟨this, (hI this.norm).le h b⟩
lemma sing1 {f : Space → ℝ} (hf : Integrable f) {C} (hC : ∀ x, |f x| ≤ C) (c) : Integrable (fun x => f x / ‖x-c‖) := by
  obtain ⟨K, h⟩ := sing 1 (by simp) hf hC; simpa using (h c).1
lemma sing2 {X} [MeasureSpace X] [SFinite (volume : Measure X)] {f : Space → ℝ} (hf : Integrable f) {C} (hC : ∀ x, |f x| ≤ C) {g : X → ℝ} (hg : Integrable g) {c : X → Space} (hc : Measurable c) :
    Integrable fun p : X × Space => g p.1 * (f p.2 / ‖p.2 - c p.1‖) := by
  obtain ⟨K, h⟩ := sing 1 (by simp) hf hC
  --> K : ℝ
  --> h : ∀ (c : Space), Integrable (fun x => f x / ‖x - c‖ ^ 1) volume ∧ ∫ (x : Space), ‖f x / ‖x - c‖ ^ 1‖ ≤ K
  simp only [pow_one] at h
  --> h : ∀ (c : Space), Integrable (fun x => f x / ‖x - c‖) volume ∧ ∫ (x : Space), ‖f x / ‖x - c‖‖ ≤ K
  have m : AEStronglyMeasurable (fun p : X × Space => g p.1 * (f p.2 / ‖p.2 - c p.1‖)) (volume.prod volume) :=
    hg.1.comp_fst.mul (hf.aemeasurable.comp_snd.div (by fun_prop)).aestronglyMeasurable
  refine (integrable_prod_iff m).2 ⟨.of_forall fun x => (h (c x)).1.const_mul (g x), (hg.norm.mul_const K).mono' m.norm.integral_prod_right' (.of_forall fun x => ?_)⟩
  --> x : X  ⊢ ‖∫ (y : Space), ‖g (x, y).1 * (f (x, y).2 / ‖(x, y).2 - c (x, y).1‖)‖‖ ≤ ‖g x‖ * K
  rw [norm_of_nonneg (by positivity)]; simp only [norm_mul, integral_const_mul]; gcongr; /-> ⊢ ∫ (a : Space), ‖f a / ‖a - c x‖‖ ≤ K -/ exact (h _).2
lemma Sb (u : S) (x) : |u x| ≤ ‖u.toBoundedContinuousFunction‖ := u.toBoundedContinuousFunction.norm_coe_le_norm x
lemma fub {X} [MeasureSpace X] [SFinite (volume : Measure X)] {f r : X → ℝ} {k : X → ℝ → ℝ} (hf : Measurable f) (hk : Measurable fun p : X × ℝ => k p.1 p.2)
    (p : ∀ x, ∀ s > 0, 0 ≤ k x s) (h : ∀ᵐ x, r x ≠ 0 ∧ ∫ s in Set.Ioi 0, k x s = 1 / r x) (i : Integrable fun x => f x / r x) :
    ∫ x, f x / r x = ∫ s in Set.Ioi 0, ∫ x, f x * k x s := by
  rw [← integral_integral_swap]
  --> ⊢ ∫ (x : X), f x / r x = ∫ (x : X), ∫ (y : ℝ) in Set.Ioi 0, f x * k x y
  · refine integral_congr_ae (h.mono fun x h => ?_); simp only [integral_const_mul, h.2]; /-> x : X;  h : r x ≠ 0 ∧ ∫ (s : ℝ) in Set.Ioi 0, k x s = 1 / r x  ⊢ f x / r x = f x * (1 / r x) -/ ring
  --> ⊢ Integrable (Function.uncurry fun x s => f x * k x s) (volume.prod (volume.restrict (Set.Ioi 0)))
  refine (integrable_prod_iff ((hf.comp measurable_fst).mul hk).aestronglyMeasurable).2 ⟨h.mono fun x h => ?_, i.norm.congr (h.mono fun x h => ?_)⟩
  --> x : X;  h : r x ≠ 0 ∧ ∫ (s : ℝ) in Set.Ioi 0, k x s = 1 / r x
  --> ⊢ Integrable (fun y => (f ∘ Prod.fst * fun p => k p.1 p.2) (x, y)) (volume.restrict (Set.Ioi 0))
  · exact (Integrable.of_integral_ne_zero (f := k x) (by simpa [h.2] using h.1)).const_mul (f x)
  --> x : X;  h : r x ≠ 0 ∧ ∫ (s : ℝ) in Set.Ioi 0, k x s = 1 / r x
  --> ⊢ (fun a => ‖f a / r a‖) x = (fun x => ∫ (y : ℝ) in Set.Ioi 0, ‖(f ∘ Prod.fst * fun p => k p.1 p.2) (x, y)‖ ∂volume) x
  · show ‖f x / r x‖ = ∫ s in Set.Ioi 0, ‖f x * k x s‖
    rw [div_eq_mul_one_div, ← h.2]; simp only [norm_mul, integral_const_mul]
    --> ⊢ ‖f x‖ * ‖∫ (s : ℝ) in Set.Ioi 0, k x s‖ = ‖f x‖ * ∫ (a : ℝ) in Set.Ioi 0, ‖k x a‖
    rw [norm_of_nonneg (setIntegral_nonneg measurableSet_Ioi (p x))]; congr 1
    --> ⊢ ∫ (x_1 : ℝ) in Set.Ioi 0, k x x_1 ∂volume = ∫ (a : ℝ) in Set.Ioi 0, ‖k x a‖
    exact setIntegral_congr_fun measurableSet_Ioi fun s hs => (norm_of_nonneg (p x s hs)).symm
def hk (d s : ℝ) := p32 (1/s) * exp (-(1/s)*d)
def B0 (x : ℝ) := ∫ t in (0:ℝ)..1, exp (-x*t^2)
lemma hk_int (d : ℝ) {p : ℝ} (hp : 0 < p) : ∫ s in Set.Ioi 0, hk d (1/p+s) = 2*√p*B0 (p*d) := by
  have c : Continuous fun t : ℝ => exp (-d*t^2) := by fun_prop
  have F (u) := (c.integral_hasStrictDerivAt 0 u).hasDerivAt
  --> F : ∀ (u : ℝ), HasDerivAt (fun u => ∫ (x : ℝ) in 0..u, rexp (-d * x ^ 2)) (rexp (-d * u ^ 2)) u
  rw [integral_Ioi_of_hasDerivAt_of_nonneg' (g := fun s => -2 * ∫ t in (0:ℝ)..(√(1/p+s))⁻¹, exp (-d*t^2)) (l := 0)]
  --> ⊢ 0 - -2 * ∫ (t : ℝ) in 0..(√(1 / p + 0))⁻¹, rexp (-d * t ^ 2) = 2 * √p * B0 (p * d)
  · have := intervalIntegral.mul_integral_comp_mul_left (a := 0) (b := 1) (f := fun t : ℝ => exp (-d*t^2)) (c := √p)
    --> this : √p * ∫ (x : ℝ) in 0..1, rexp (-d * (√p * x) ^ 2) = ∫ (x : ℝ) in √p * 0..√p * 1, rexp (-d * x ^ 2)
    simp only [mul_zero, mul_one, mul_pow, sq_sqrt hp.le] at this
    --> this : √p * ∫ (x : ℝ) in 0..1, rexp (-d * (p * x ^ 2)) = ∫ (x : ℝ) in 0..√p, rexp (-d * x ^ 2)
    simp only [add_zero, one_div, sqrt_inv, inv_inv, ← this, B0]; /-> ⊢ 0 - -2 * (√p * ∫ (x : ℝ) in 0..1, rexp (-d * (p * x ^ 2))) = 2 * √p * ∫ (t : ℝ) in 0..1, rexp (-(p * d) * t ^ 2) -/ ring_nf
  --> ⊢ ∀ x ∈ Set.Ici 0, HasDerivAt (fun s => -2 * ∫ (t : ℝ) in 0..(√(1 / p + s))⁻¹, rexp (-d * t ^ 2)) (hk d (1 / p + x)) x
  · intro s (hs : 0 ≤ s)
    --> s : ℝ;  hs : 0 ≤ s
    --> ⊢ HasDerivAt (fun s => -2 * ∫ (t : ℝ) in 0..(√(1 / p + s))⁻¹, rexp (-d * t ^ 2)) (hk d (1 / p + s)) s
    have q : 0 < 1/p+s := by positivity
    refine (((F _).comp s ((((hasDerivAt_id' s).const_add (1/p)).sqrt q.ne').fun_inv (by positivity))).const_mul (-2)).congr_deriv ?_
    --> ⊢ -2 * (rexp (-d * (√(1 / p + s))⁻¹ ^ 2) * (-(1 / (2 * √(1 / p + s))) / √(1 / p + s) ^ 2)) = hk d (1 / p + s)
    generalize 1/p+s = t at q
    --> t : ℝ;  q : 0 < t  ⊢ -2 * (rexp (-d * (√t)⁻¹ ^ 2) * (-(1 / (2 * √t)) / √t ^ 2)) = hk d t
    simp only [hk, p32, one_div, sqrt_inv, inv_pow, sq_sqrt q.le]; /-> ⊢ -2 * (rexp (-d * t⁻¹) * (-(2 * √t)⁻¹ / t)) = t⁻¹ * (√t)⁻¹ * rexp (-t⁻¹ * d) -/ ring_nf
  --> ⊢ ∀ x ∈ Set.Ioi 0, 0 ≤ hk d (1 / p + x)
  · intro s (hs : 0 < s); unfold hk p32; /-> s : ℝ;  hs : 0 < s  ⊢ 0 ≤ 1 / (1 / p + s) * √(1 / (1 / p + s)) * rexp (-(1 / (1 / p + s)) * d) -/ positivity
  --> ⊢ Filter.Tendsto (fun s => -2 * ∫ (t : ℝ) in 0..(√(1 / p + s))⁻¹, rexp (-d * t ^ 2)) Filter.atTop (nhds 0)
  · simpa using ((F 0).continuousAt.tendsto.comp (tendsto_inv_atTop_zero.comp (tendsto_sqrt_atTop.comp (Filter.tendsto_atTop_add_const_left _ (1/p) Filter.tendsto_id)))).const_mul (-2)
lemma hk_inv {r : ℝ} (h : 0 < r) : ∫ s in Set.Ioi 0, hk (r^2) s / √π = 1/r := by
  rw [integral_div, ← integral_comp_rpow_Ioi _ (p := -2) (by simp), setIntegral_congr_fun measurableSet_Ioi (g := fun t => 2 * exp (-(r^2)*t^2))]
  --> ⊢ (∫ (x : ℝ) in Set.Ioi 0, 2 * rexp (-r ^ 2 * x ^ 2) ∂volume) / √π = 1 / r
  · rw [integral_const_mul, integral_gaussian_Ioi, sqrt_div pi_pos.le, sqrt_sq h.le]; /-> ⊢ 2 * (√π / r / 2) / √π = 1 / r -/ field_simp
  --> ⊢ Set.EqOn (fun x => (|(-2)| * x ^ (-2 - 1)) • hk (r ^ 2) (x ^ (-2))) (fun t => 2 * rexp (-r ^ 2 * t ^ 2)) (Set.Ioi 0)
  · intro t (ht : 0 < t); norm_num [hk, p32, sqrt_sq ht.le]; /-> t : ℝ;  ht : 0 < t  ⊢ 2 * (t ^ 3)⁻¹ * (t ^ 2 * t * rexp (-(t ^ 2 * r ^ 2))) = 2 * rexp (-(r ^ 2 * t ^ 2)) -/ field_simp
lemma fubc {X} [MeasureSpace X] [SFinite (volume : Measure X)] {f r : X → ℝ} (hf : Measurable f) (hr : Measurable r) (h : ∀ᵐ x, 0 < r x) (i : Integrable fun x => f x / r x) :
    ∫ x, f x / r x = (∫ s in Set.Ioi 0, ∫ x, f x * hk (r x^2) s) / √π := by
  rw [fub (k := fun x s => hk (r x^2) s / √π) hf (by unfold hk p32; fun_prop) (fun x s hs => by unfold hk p32; positivity) (h.mono fun x h => ⟨h.ne', hk_inv h⟩) i]
  --> ⊢ ∫ (s : ℝ) in Set.Ioi 0, ∫ (x : X), f x * (hk (r x ^ 2) s / √π) = …
  simp only [← mul_div_assoc, integral_div]
def ms (g : G) := g.w * p32 (1/g.a)
def heat (g : G) (s : ℝ) := pt (ms g * p32 (1/(1/g.a+s))) (1/(1/g.a+s)) g.c
lemma ov_hk {g h : G} (p : 0 < g.a) (q : 0 < h.a) : ov g h = p32 π * ms g * ms h * hk (‖g.c-h.c‖^2) (1/g.a+1/h.a) := by
  have e : 1/(1/g.a+1/h.a) = g.a*h.a/(g.a+h.a) := by field_simp; /-> ⊢ g.a + h.a = h.a + g.a -/ ring
  have : p32 (π/(g.a+h.a)) = p32 π * p32 (1/g.a) * p32 (1/h.a) * p32 (g.a*h.a/(g.a+h.a)) := by
    rw [p32_mul, p32_mul, p32_mul]; congr 1; field_simp; /-> ⊢ 0 ≤ π * (1 / g.a) * (1 / h.a) -/ all_goals positivity
  simp only [ov, mul, hk, e, this, ms, d2_eq]; /-> ⊢ g.w * h.w * rexp (-(g.a * h.a / (g.a + h.a)) * ‖g.c - h.c‖ ^ 2) * (p32 π * p32 (1 / g.a) * p32 (1 / h.a) * p32 (g.a * h.a / (g.a + h.a))) = p32 π * (g.w * p32 (1 / g.a)) * (h.w * p32 (1 / h.a)) * (p32 (g.a * h.a / (g.a + h.a)) * rexp (-(g.a * h.a / (g.a + h.a)) * ‖g.c - h.c‖ ^ 2)) -/ ring
lemma p32_inv {x : ℝ} (h : 0 < x) : p32 x * p32 (1/x) = 1 := by rw [p32_mul h.le]; /-> ⊢ p32 (x * (1 / x)) = 1 -/ simp [h.ne', p32]
lemma hk_conv {g : G} (p : 0 < g.a) {s : ℝ} (hs : 0 < s) (c) : ∫ x, g.s x * hk (‖x-c‖^2) s = p32 π * (heat g s).f c := by
  have q : 0 < (pt (p32 (1/s)) (1/s) c).a := one_div_pos.2 hs
  have := int_mul (add_pos p q)
  --> this : ∫ (x : Space), g.f x * (pt (p32 (1 / s)) (1 / s) c).f x = g.ov (pt (p32 (1 / s)) (1 / s) c)
  rw [ov_hk p q, show ms (pt (p32 (1/s)) (1/s) c) = 1 from p32_inv (one_div_pos.2 hs), pt_c, norm_sub_rev] at this
  --> this : … = p32 π * ms g * 1 * hk (‖c - g.c‖ ^ 2) (1 / g.a + 1 / (pt (p32 (1 / s)) (1 / s) c).a)
  simp only [pt_f, hk, s_ap p, heat] at this ⊢; rw [this]; simp only [pt, one_div_one_div]; /-> this : ∫ (x : Space), g.f x * (p32 (1 / s) * rexp (-(1 / s) * ‖x - c‖ ^ 2)) = p32 π * ms g * 1 * (p32 (1 / …) * rexp (-(1 / (1 / g.a + 1 / (pt (p32 (1 / s)) (1 / s) c).a)) * ‖c - g.c‖ ^ 2))  ⊢ p32 π * ms g * 1 * (p32 (1 / (1 / g.a + s)) * rexp (-(1 / (1 / g.a + s)) * ‖c - g.c‖ ^ 2)) = p32 π * (ms g * p32 (1 / (1 / g.a + s)) * rexp (-(1 / (1 / g.a + s)) * ‖c - g.c‖ ^ 2)) -/ ring
def cpre (g h : G) := 2 * ms g * ms h * √(g.a*h.a/(g.a+h.a))
def cou (g h : G) := cpre g h * B0 (g.a*h.a/(g.a+h.a) * d2 g h)
lemma heat_pos {g : G} (p : 0 < g.a) {s : ℝ} (hs : 0 < s) : 0 < (heat g s).a := by simp only [heat, pt]; /-> ⊢ 0 < 1 / (1 / g.a + s) -/ positivity
lemma heat_ms {g : G} (p : 0 < g.a) {s : ℝ} (hs : 0 < s) : ms (heat g s) = ms g := by
  rw [ms]; simp only [heat, pt]; /-> ⊢ ms g * p32 (1 / (1 / g.a + s)) * p32 (1 / (1 / (1 / g.a + s))) = ms g -/ rw [mul_assoc, p32_inv (by positivity), mul_one]
lemma heat_int {g h : G} (p : 0 < g.a) (q : 0 < h.a) : ∫ s in Set.Ioi 0, ov (heat g s) h = p32 π * cou g h := by
  rw [setIntegral_congr_fun measurableSet_Ioi (g := fun s => p32 π * ms g * ms h * hk (d2 g h) (1/(g.a*h.a/(g.a+h.a))+s))]
  --> ⊢ ∫ (x : ℝ) in Set.Ioi 0, p32 π * ms g * ms h * hk (g.d2 h) (1 / (g.a * h.a / (g.a + h.a)) + x) ∂volume = p32 π * cou g h
  · rw [integral_const_mul, hk_int _ (by positivity), cou, cpre]; /-> ⊢ p32 π * ms g * ms h * (2 * √(g.a * h.a / (g.a + h.a)) * B0 (g.a * h.a / (g.a + h.a) * g.d2 h)) = p32 π * (2 * ms g * ms h * √(g.a * h.a / (g.a + h.a)) * B0 (g.a * h.a / (g.a + h.a) * g.d2 h)) -/ ring
  --> ⊢ Set.EqOn (fun s => (heat g s).ov h) (fun s => p32 π * ms g * ms h * hk (g.d2 h) (1 / (g.a * h.a / (g.a + h.a)) + s)) (Set.Ioi 0)
  · intro s (hs : 0 < s); simp only [ov_hk (heat_pos p hs) q, heat_ms p hs, d2_eq]; simp only [heat, pt_c]; congr 2; simp only [pt]; field_simp; /-> s : ℝ;  hs : 0 < s  ⊢ (1 + g.a * s) * h.a + g.a = g.a + h.a + g.a * s * h.a -/ ring
lemma ane (c : Space) : ∀ᵐ x : Space, 0 < ‖x-c‖ := (Measure.ae_ne volume c).mono fun x h => norm_pos_iff.2 (sub_ne_zero.2 h)
def nu (c : Space) : S →ₗ[ℝ] ℝ where
  toFun u := ∫ x, u x / ‖x-c‖
  map_add' u v := by simp [add_div]; exact integral_add (sing1 u.integrable (Sb u) c) (sing1 v.integrable (Sb v) c)
  map_smul' a u := by simp [mul_div_assoc, integral_const_mul]
lemma hnu (c) (u : S) : HI (fun x => u x / ‖x-c‖) (nu c u) := ⟨sing1 u.integrable (Sb u) c, rfl⟩
lemma nu_eq {g : G} (p : 0 < g.a) (c) : nu c g.s = 2*π*g.w/g.a * B0 (g.a * ‖g.c-c‖^2) := by
  rw [← (hnu c _).e, fubc g.s.continuous.measurable (by fun_prop) (ane c) (hnu c _).i,
    setIntegral_congr_fun measurableSet_Ioi (g := fun s => p32 π * ms g * hk (‖g.c-c‖^2) (1/g.a+s))]
  --> ⊢ (∫ (x : ℝ) in Set.Ioi 0, p32 π * ms g * hk (‖g.c - c‖ ^ 2) (1 / g.a + x) ∂volume) / √π = …
  · rw [integral_const_mul, hk_int _ p]; simp only [ms, p32, one_div, sqrt_inv]; /-> ⊢ π * √π * (g.w * (g.a⁻¹ * (√g.a)⁻¹)) * (2 * √g.a * B0 (g.a * ‖g.c - c‖ ^ 2)) / √π = … -/ field_simp
  --> ⊢ Set.EqOn (fun s => ∫ (x : Space), g.s x * hk (‖x - c‖ ^ 2) s) (fun s => p32 π * ms g * hk (‖g.c - c‖ ^ 2) (1 / g.a + s)) (Set.Ioi 0)
  · intro s hs; simp only [hk_conv p hs]; rw [norm_sub_rev]; simp only [heat, pt_f, hk]; /-> s : ℝ;  hs : s ∈ Set.Ioi 0  ⊢ p32 π * (ms g * p32 (1 / (1 / g.a + s)) * rexp (-(1 / (1 / g.a + s)) * ‖c - g.c‖ ^ 2)) = p32 π * ms g * (p32 (1 / (1 / g.a + s)) * rexp (-(1 / (1 / g.a + s)) * ‖c - g.c‖ ^ 2)) -/ ring
lemma eri_i (u v : S) : Integrable fun p : Space × Space => v p.1 * (u p.2 / ‖p.2-p.1‖) := by
  have := sing2 (X := Space) (f := u) (g := v) (c := fun x => x) u.integrable (Sb u) v.integrable measurable_id
  --> this : Integrable (fun p => v p.1 * (u p.2 / ‖p.2 - p.1‖)) volume
  exact this
def eri : BF := LinearMap.mk₂ ℝ (fun u v => ∫ p : Space × Space, v p.1 * (u p.2 / ‖p.2-p.1‖))
  (fun a b c => by rw [← integral_add (eri_i ..) (eri_i ..)]; congr; ext; simp; /-> x✝ : Space × Space  ⊢ c x✝.1 * ((a x✝.2 + b x✝.2) / ‖x✝.2 - x✝.1‖) = c x✝.1 * (a x✝.2 / ‖x✝.2 - x✝.1‖) + c x✝.1 * (b x✝.2 / ‖x✝.2 - x✝.1‖) -/ ring)
  (fun a b c => by rw [← integral_smul]; congr; ext; simp; /-> x✝ : Space × Space  ⊢ c x✝.1 * (a * b x✝.2 / ‖x✝.2 - x✝.1‖) = a * (c x✝.1 * (b x✝.2 / ‖x✝.2 - x✝.1‖)) -/ ring)
  (fun a b c => by rw [← integral_add (eri_i ..) (eri_i ..)]; congr; ext; simp; /-> x✝ : Space × Space  ⊢ (b x✝.1 + c x✝.1) * (a x✝.2 / ‖x✝.2 - x✝.1‖) = b x✝.1 * (a x✝.2 / ‖x✝.2 - x✝.1‖) + c x✝.1 * (a x✝.2 / ‖x✝.2 - x✝.1‖) -/ ring)
  (fun a b c => by rw [← integral_smul]; congr; ext; simp; /-> x✝ : Space × Space  ⊢ a * c x✝.1 * (b x✝.2 / ‖x✝.2 - x✝.1‖) = a * (c x✝.1 * (b x✝.2 / ‖x✝.2 - x✝.1‖)) -/ ring)
lemma eri_def (u v) : eri u v = ∫ x, v x * ∫ y, u y / ‖y-x‖ :=
  (integral_prod _ (eri_i u v)).trans (by simp only [integral_const_mul])
lemma eri_eq {g h : G} (p : 0 < g.a) (q : 0 < h.a) : eri g.s h.s = π^2 * √π * cou g h := by
  have i := eri_i g.s h.s
  --> i : Integrable (fun p => h.s p.1 * (g.s p.2 / ‖p.2 - p.1‖)) volume
  simp only [eri, LinearMap.mk₂_apply, ← mul_div_assoc] at i ⊢
  --> i : Integrable (fun p => h.s p.1 * g.s p.2 / ‖p.2 - p.1‖) volume
  --> ⊢ ∫ (p : Space × Space), h.s p.1 * g.s p.2 / ‖p.2 - p.1‖ = π ^ 2 * √π * cou g h
  rw [fubc (by fun_prop) (by fun_prop) _ i, setIntegral_congr_fun measurableSet_Ioi (g := fun s => p32 π * ov (heat g s) h)]
  --> ⊢ (∫ (x : ℝ) in Set.Ioi 0, p32 π * (heat g x).ov h ∂volume) / √π = π ^ 2 * √π * cou g h
  · rw [integral_const_mul, heat_int p q, p32]; /-> ⊢ π * √π * (π * √π * cou g h) / √π = π ^ 2 * √π * cou g h -/ field_simp
  --> ⊢ Set.EqOn (fun s => ∫ (x : Space × Space), h.s x.1 * g.s x.2 * hk (‖x.2 - x.1‖ ^ 2) s) (fun s => p32 π * (heat g s).ov h) (Set.Ioi 0)
  · intro s (hs : 0 < s)
    --> s : ℝ;  hs : 0 < s  ⊢ … s = (fun s => p32 π * (heat g s).ov h) s
    refine (integral_prod _ ((h.s.integrable.mul_prod g.s.integrable).mul_bdd (c := ‖p32 (1/s)‖) (Measurable.aestronglyMeasurable (by unfold hk; fun_prop)) (.of_forall fun x => ?_))).trans ?_
    --> x : Space × Space  ⊢ ‖hk (‖x.2 - x.1‖ ^ 2) s‖ ≤ ‖p32 (1 / s)‖
    · rw [hk, norm_mul]; apply mul_le_of_le_one_right (norm_nonneg _); simp; /-> ⊢ 0 ≤ s⁻¹ * ‖x.2 - x.1‖ ^ 2 -/ positivity
    --> ⊢ ∫ (x : Space), ∫ (y : Space), h.s (x, y).1 * g.s (x, y).2 * hk (‖(x, y).2 - (x, y).1‖ ^ 2) s ∂volume ∂volume = …
    · simp only [mul_assoc, integral_const_mul, hk_conv p hs]
      --> ⊢ ∫ (x : Space), h.s x * (p32 π * (heat g s).f x) ∂volume = p32 π * (heat g s).ov h
      rw [← int_mul (add_pos (heat_pos p hs) q), ← integral_const_mul]; congr 1; ext; rw [s_ap q]; /-> x✝ : Space  ⊢ h.f x✝ * (p32 π * (heat g s).f x✝) = p32 π * ((heat g s).f x✝ * h.f x✝) -/ ring
  --> ⊢ ∀ᵐ (x : Space × Space), 0 < ‖x.2 - x.1‖
  · exact (Measure.ae_prod_iff_ae_ae (measurableSet_lt (by fun_prop) (by fun_prop))).2 (.of_forall ane)
open FourierTransform in
def FT (u : S) : SchwartzMap Space ℂ := 𝓕 (SchwartzMap.postcompCLM Complex.ofRealCLM u : SchwartzMap Space ℂ)
lemma FT_ap (u : S) (k) : FT u k = ∫ x, Complex.exp (↑(-2*π*inner ℝ x k) * Complex.I) * (u x : ℂ) := Real.fourier_eq' _ _
lemma plan (u v : S) : HI (fun k => inner ℝ (FT u k) (FT v k)) (ip u v) := by
  have i : Integrable fun k => inner ℂ (FT u k) (FT v k) :=
    (FT v).integrable.mul_bdd (g := fun k => starRingEnd ℂ (FT u k)) (c := ‖(FT u).toBoundedContinuousFunction‖) (by fun_prop) (.of_forall fun k => by simpa using (FT u).toBoundedContinuousFunction.norm_coe_le_norm k)
  refine ⟨i.re, (integral_re i).trans ?_⟩
  --> ⊢ RCLike.re (∫ (x : Space), inner ℂ ((FT u) x) ((FT v) x)) = (ip u) v
  simp only [FT]; rw [SchwartzMap.integral_inner_fourier_fourier, ip_comm, ip_def]
  --> ⊢ RCLike.re (∫ (x : Space), inner ℂ (((SchwartzMap.postcompCLM Complex.ofRealCLM) u) x) (((SchwartzMap.postcompCLM Complex.ofRealCLM) v) x)) = ∫ (x : Space), v x * u x
  simp [← Complex.ofReal_mul, integral_complex_ofReal]
lemma FT_D (u : S) (j k) : FT (D j u) k = (2*π*k j : ℝ) * Complex.I * FT u k := by
  have : (SchwartzMap.postcompCLM Complex.ofRealCLM (D j u) : SchwartzMap Space ℂ) = LineDeriv.lineDerivOp (ee j) (SchwartzMap.postcompCLM Complex.ofRealCLM u : SchwartzMap Space ℂ) := by
    ext x; /-> x : Space  ⊢ (… ((D j) u)) x = (LineDeriv.lineDerivOp (ee j) …) x -/ exact (congrArg (· (ee j)) (Complex.ofRealCLM.hasFDerivAt.comp x u.differentiableAt.hasFDerivAt).fderiv).symm
  have t : Function.HasTemperateGrowth fun x : Space => inner ℝ x (ee j) := by fun_prop
  rw [FT, this, SchwartzMap.fourier_lineDerivOp_eq]; simp [t, FT]; simp [ee, EuclideanSpace.inner_single_right]; /-> ⊢ 2 * ↑π * Complex.I * (↑(k.ofLp j) * (FourierTransform.fourier ((SchwartzMap.postcompCLM Complex.ofRealCLM) u)) k) = 2 * ↑π * ↑(k.ofLp j) * Complex.I * (FourierTransform.fourier ((SchwartzMap.postcompCLM Complex.ofRealCLM) u)) k -/ ring
lemma FT_g {g : G} (p : 0 < g.a) (k) : FT g.s k = (ms g * p32 π * exp (-π^2*‖k‖^2*(1/g.a))) • Complex.exp (↑(-2*π*inner ℝ g.c k) * Complex.I) := by
  have := fourier_gaussian_innerProductSpace (b := g.a) (by simpa) k
  --> this : FourierTransform.fourier (fun v => Complex.exp (-↑g.a * ↑‖v‖ ^ 2)) k = (↑π / ↑g.a) ^ (↑(Module.finrank ℝ Space) / 2) * Complex.exp (-↑π ^ 2 * ↑‖k‖ ^ 2 / ↑g.a)
  have e : ((π:ℂ)/g.a)^((Module.finrank ℝ Space : ℂ)/2) = (p32 (1/g.a) * p32 π : ℝ) := by
    rw [p32_mul (by positivity), p32, sqrt_eq_rpow, ← rpow_one_add' (by positivity) (by norm_num), Complex.ofReal_cpow (by positivity)]; norm_num; /-> ⊢ (↑π / ↑g.a) ^ (3 / 2) = ((↑g.a)⁻¹ * ↑π) ^ (3 / 2) -/ ring_nf
  rw [Real.fourier_eq', e] at this
  --> this : ∫ (v : Space), Complex.exp (↑(-2 * π * inner ℝ v k) * Complex.I) • Complex.exp (-↑g.a * ↑‖v‖ ^ 2) = ↑(p32 (1 / g.a) * p32 π) * …
  have := congrArg (g.w * Complex.exp (↑(-2*π*inner ℝ g.c k) * Complex.I) * ·) this
  --> this : ↑g.w * Complex.exp (↑(-2 * π * inner ℝ g.c k) * Complex.I) * … = ↑g.w * Complex.exp (↑(-2 * π * inner ℝ g.c k) * Complex.I) * (↑(p32 (1 / g.a) * p32 π) * …)
  simp only [← integral_const_mul] at this
  --> this : ∫ (a : Space), … * Complex.exp (↑(-2 * π * inner ℝ a k) * Complex.I) • Complex.exp (-↑g.a * ↑‖a‖ ^ 2) = …
  rw [FT_ap, ← integral_add_right_eq_self _ g.c]
  --> ⊢ ∫ (x : Space), Complex.exp (↑(-2 * π * inner ℝ (x + g.c) k) * Complex.I) * ↑(g.s (x + g.c)) ∂volume = …
  refine Eq.trans ?_ (this.trans ?_)
  --> ⊢ … = ∫ (a : Space), ↑g.w * … * Complex.exp (↑(-2 * π * inner ℝ a k) * Complex.I) • Complex.exp (-↑g.a * ↑‖a‖ ^ 2)
  · congr 1; ext x; simp [s_ap p, G.f, inner_add_left, mul_add, add_mul, Complex.exp_add]; /-> x : Space  ⊢ Complex.exp (-(2 * ↑π * ↑(inner ℝ x k) * Complex.I)) * Complex.exp (-(2 * ↑π * ↑(inner ℝ g.c k) * Complex.I)) * (↑g.w * Complex.exp (-(↑g.a * ↑‖x‖ ^ 2))) = ↑g.w * Complex.exp (-(2 * ↑π * ↑(inner ℝ g.c k) * Complex.I)) * (Complex.exp (-(2 * ↑π * ↑(inner ℝ x k) * Complex.I)) * Complex.exp (-(↑g.a * ↑‖x‖ ^ 2))) -/ ring
  --> ⊢ ↑g.w * … * (↑(p32 (1 / g.a) * p32 π) * Complex.exp (-↑π ^ 2 * ↑‖k‖ ^ 2 / ↑g.a)) = (ms g * p32 π * rexp (-π ^ 2 * ‖k‖ ^ 2 * (1 / g.a))) • Complex.exp (↑(-2 * π * inner ℝ g.c k) * Complex.I)
  · simp [ms]; /-> ⊢ ↑g.w * Complex.exp (-(2 * ↑π * ↑(inner ℝ g.c k) * Complex.I)) * (↑(p32 g.a⁻¹) * ↑(p32 π) * Complex.exp (-(↑π ^ 2 * ↑‖k‖ ^ 2) / ↑g.a)) = ↑g.w * ↑(p32 g.a⁻¹) * ↑(p32 π) * Complex.exp (-(↑π ^ 2 * ↑‖k‖ ^ 2 * (↑g.a)⁻¹)) * Complex.exp (-(2 * ↑π * ↑(inner ℝ g.c k) * Complex.I)) -/ ring_nf
lemma FT_cou {g h : G} (p : 0 < g.a) (q : 0 < h.a) : HI (fun k => inner ℝ (FT g.s k) (FT h.s k) / (π^2*‖k‖^2)) (p32 π * cou g h) := by
  have i : Integrable fun k => inner ℝ (FT g.s k) (FT h.s k) / (π^2*‖k‖^2) := by
    obtain ⟨K, h⟩ := sing 2 (by simp) (plan g.s h.s).i (Sb (SchwartzMap.pairing (innerSL ℝ) (FT g.s) (FT h.s)))
    --> q : 0 < h✝.a;  K : ℝ
    --> h : ∀ (c : Space), Integrable (fun x => inner ℝ ((FT g.s) x) ((FT h✝.s) x) / ‖x - c‖ ^ 2) volume ∧ ∫ (x : Space), ‖inner ℝ ((FT g.s) x) ((FT h✝.s) x) / ‖x - c‖ ^ 2‖ ≤ K
    --> ⊢ Integrable (fun k => inner ℝ ((FT g.s) k) ((FT h✝.s) k) / (π ^ 2 * ‖k‖ ^ 2)) volume
    simpa only [sub_zero, div_div, mul_comm] using (h 0).1.div_const (π^2)
  refine ⟨i, ?_⟩
  --> ⊢ ∫ (x : Space), inner ℝ ((FT g.s) x) ((FT h.s) x) / (π ^ 2 * ‖x‖ ^ 2) = p32 π * cou g h
  rw [fub (k := fun k s => exp (-(π^2*‖k‖^2)*s)) (by fun_prop) (by fun_prop) (fun _ _ _ => by positivity) _ i, ← heat_int p q]
  --> ⊢ ∫ (s : ℝ) in Set.Ioi 0, ∫ (x : Space), inner ℝ ((FT g.s) x) ((FT h.s) x) * rexp (-(π ^ 2 * ‖x‖ ^ 2) * s) = ∫ (s : ℝ) in Set.Ioi 0, (heat g s).ov h
  · refine setIntegral_congr_fun measurableSet_Ioi fun s hs => ?_
    --> s : ℝ;  hs : s ∈ Set.Ioi 0
    --> ⊢ ∫ (x : Space), inner ℝ ((FT g.s) x) ((FT h.s) x) * rexp (-(π ^ 2 * ‖x‖ ^ 2) * s) = (heat g s).ov h
    simp only [← ip_eq (heat_pos p hs) q, ← (plan _ _).e]; congr 1; ext k
    --> k : Space
    --> ⊢ inner ℝ ((FT g.s) k) ((FT h.s) k) * rexp (-(π ^ 2 * ‖k‖ ^ 2) * s) = inner ℝ ((FT (heat g s).s) k) ((FT h.s) k)
    rw [FT_g p, FT_g (heat_pos p hs), heat_ms p hs]; simp only [heat, pt_c, real_inner_smul_left]; simp only [pt, one_div_one_div, mul_add, exp_add]; /-> ⊢ ms g * p32 π * rexp (-π ^ 2 * ‖k‖ ^ 2 * (1 / g.a)) * inner ℝ (Complex.exp (↑(-2 * π * inner ℝ g.c k) * Complex.I)) ((FT h.s) k) * rexp (-(π ^ 2 * ‖k‖ ^ 2) * s) = ms g * p32 π * (rexp (-π ^ 2 * ‖k‖ ^ 2 * (1 / g.a)) * rexp (-π ^ 2 * ‖k‖ ^ 2 * s)) * inner ℝ (Complex.exp (↑(-2 * π * inner ℝ g.c k) * Complex.I)) ((FT h.s) k) -/ ring_nf
  --> ⊢ ∀ᵐ (x : Space), π ^ 2 * ‖x‖ ^ 2 ≠ 0 ∧ ∫ (s : ℝ) in Set.Ioi 0, rexp (-(π ^ 2 * ‖x‖ ^ 2) * s) = 1 / (π ^ 2 * ‖x‖ ^ 2)
  · filter_upwards [ane 0] with k hk
    --> k : Space;  hk : 0 < ‖k - 0‖
    --> ⊢ π ^ 2 * ‖k‖ ^ 2 ≠ 0 ∧ ∫ (s : ℝ) in Set.Ioi 0, rexp (-(π ^ 2 * ‖k‖ ^ 2) * s) = 1 / (π ^ 2 * ‖k‖ ^ 2)
    rw [sub_zero] at hk
    --> hk : 0 < ‖k‖
    refine ⟨by positivity, ?_⟩; rw [integral_exp_mul_Ioi (by simp only [neg_lt_zero]; positivity)]; /-> ⊢ -rexp (-(π ^ 2 * ‖k‖ ^ 2) * 0) / -(π ^ 2 * ‖k‖ ^ 2) = 1 / (π ^ 2 * ‖k‖ ^ 2) -/ simp [neg_div_neg_eq]
lemma lemH {ι} (s : Finset ι) (g : ι → G) (p : ∀ i ∈ s, 0 < (g i).a) (w : ι → ℝ) (u : S) :
    2 * ∑ i ∈ s, w i * ip (g i).s u ≤ kf u u + ∑ i ∈ s, ∑ j ∈ s, w i * w j / 4 * (p32 π * cou (g i) (g j)) := by
  have A := (HI.sum' s fun i => (plan (g i).s u).mul (w i)).mul 2
  --> A : HI (fun x => 2 * ∑ i ∈ s, w i * inner ℝ ((FT (g i).s) x) ((FT u) x)) (2 * ∑ i ∈ s, w i * (ip (g i).s) u)
  have B := (HI.sum' univ fun k => plan (D k u) (D k u)).add (HI.sum s fun i hi => HI.sum s fun j hj => (FT_cou (p i hi) (p j hj)).mul (w i * w j / 4))
  --> B : HI (fun x => ∑ i, inner ℝ ((FT ((D i) u)) x) ((FT ((D i) u)) x) + ∑ i ∈ s, ∑ i_1 ∈ s, w i * w i_1 / 4 * (inner ℝ ((FT (g i).s) x) ((FT (g i_1).s) x) / (π ^ 2 * ‖x‖ ^ 2))) (∑ i, (ip ((D i) u)) ((D i) u) + ∑ i ∈ s, ∑ i_1 ∈ s, w i * w i_1 / 4 * (p32 π * cou (g i) (g i_1)))
  rw [kf_def, ← A.e, ← B.e]; refine integral_mono_ae A.i B.i ((ane 0).mono fun k hk => ?_)
  --> k : Space;  hk : 0 < ‖k - 0‖
  --> ⊢ (fun x => 2 * ∑ i ∈ s, w i * inner ℝ ((FT (g i).s) x) ((FT u) x)) k ≤ (fun x => ∑ i, inner ℝ ((FT ((D i) u)) x) ((FT ((D i) u)) x) + ∑ i ∈ s, ∑ i_1 ∈ s, w i * w i_1 / 4 * (inner ℝ ((FT (g i).s) x) ((FT (g i_1).s) x) / (π ^ 2 * ‖x‖ ^ 2))) k
  rw [sub_zero] at hk
  --> hk : 0 < ‖k‖
  set v := ∑ i ∈ s, w i • FT (g i).s k
  have t : 0 < 4*(π^2*‖k‖^2) := by positivity
  calc _ = 2 * inner ℝ v (FT u k) := by simp only [v, sum_inner, real_inner_smul_left]
    _ ≤ 4*(π^2*‖k‖^2) * ‖FT u k‖^2 + inner ℝ v v / (4*(π^2*‖k‖^2)) := by
      generalize 4*(π^2*‖k‖^2) = T at t
      --> T : ℝ;  t : 0 < T  ⊢ 2 * inner ℝ v ((FT u) k) ≤ T * ‖(FT u) k‖ ^ 2 + inner ℝ v v / T
      rw [← sub_le_iff_le_add', le_div_iff₀ t, real_inner_self_eq_norm_sq]
      --> ⊢ (2 * inner ℝ v ((FT u) k) - T * ‖(FT u) k‖ ^ 2) * T ≤ ‖v‖ ^ 2
      nlinarith [mul_le_mul_of_nonneg_left (real_inner_le_norm v (FT u k)) t.le, sq_nonneg (‖v‖ - T*‖FT u k‖)]
    _ = _ := by
      beta_reduce; congr 1
      --> ⊢ 4 * (π ^ 2 * ‖k‖ ^ 2) * ‖(FT u) k‖ ^ 2 = ∑ i, inner ℝ ((FT ((D i) u)) k) ((FT ((D i) u)) k)
      · simp only [real_inner_self_eq_norm_sq, FT_D, nsq, Fin.sum_univ_three]; simp [mul_pow]; /-> ⊢ 4 * (π ^ 2 * (k.ofLp 0 ^ 2 + k.ofLp 1 ^ 2 + k.ofLp 2 ^ 2)) * ‖(FT u) k‖ ^ 2 = 2 ^ 2 * π ^ 2 * k.ofLp 0 ^ 2 * ‖(FT u) k‖ ^ 2 + 2 ^ 2 * π ^ 2 * k.ofLp 1 ^ 2 * ‖(FT u) k‖ ^ 2 + 2 ^ 2 * π ^ 2 * k.ofLp 2 ^ 2 * ‖(FT u) k‖ ^ 2 -/ ring
      --> ⊢ … = ∑ i ∈ s, ∑ i_1 ∈ s, w i * w i_1 / 4 * (inner ℝ ((FT (g i).s) k) ((FT (g i_1).s) k) / (π ^ 2 * ‖k‖ ^ 2))
      · simp only [v, sum_inner, real_inner_smul_left]; simp only [inner_sum, real_inner_smul_right, mul_sum, sum_div]
        --> ⊢ ∑ x ∈ s, ∑ i ∈ s, w x * (w i * inner ℝ ((FT (g x).s) k) ((FT (g i).s) k)) / (4 * (π ^ 2 * ‖k‖ ^ 2)) = …
        exact sum_congr rfl fun i _ => sum_congr rfl fun j _ => by ring

end Z
namespace Z
open MeasureTheory Finset Real
open G
lemma hardy0 (c : Space) (u : S) {d : ℝ} (hd : 0 < d) : ∃ v, HI (fun x => 1/(‖x-c‖^2+d) * (u x * u x)) v ∧ v ≤ 4 * kf u u := by
  have p (x : Space) : 0 < ‖x-c‖^2+d := by positivity
  let Q : Cb := .ofNormedAddCommGroup (fun x => 1/(‖x-c‖^2+d)) (continuous_const.div (by fun_prop) fun x => (p x).ne') (1/d) fun x => by
    --> x : Space  ⊢ ‖1 / (‖x - c‖ ^ 2 + d)‖ ≤ 1 / d
    rw [norm_of_nonneg (by positivity)]; gcongr; /-> ⊢ d ≤ ‖x - c‖ ^ 2 + d -/ simp
  let F (k : Fin 3) : Cb := .ofNormedAddCommGroup (fun x => (x k - c k)/(‖x-c‖^2+d)) (Continuous.div (by fun_prop) (by fun_prop) fun x => (p x).ne') (1+1/d) fun x => by
    --> k : Fin 3;  x : Space  ⊢ ‖(x.ofLp k - c.ofLp k) / (‖x - c‖ ^ 2 + d)‖ ≤ 1 + 1 / d
    rw [norm_div, norm_of_nonneg (p x).le, div_le_iff₀ (p x)]
    --> ⊢ ‖x.ofLp k - c.ofLp k‖ ≤ (1 + 1 / d) * (‖x - c‖ ^ 2 + d)
    have : ‖x k - c k‖ ≤ ‖x-c‖ := PiLp.norm_apply_le (x-c) k
    have : 0 ≤ 1/d*‖x-c‖^2 := by positivity
    nlinarith [one_div_mul_cancel hd.ne', sq_nonneg (‖x-c‖-1)]
  have eF (k x) : F k x = (x k - c k)/(‖x-c‖^2+d) := rfl
  have eQ (x) : Q x = 1/(‖x-c‖^2+d) := rfl
  have df (k) : Differentiable ℝ (F k) := by
    have : Differentiable ℝ fun x : Space => ‖x-c‖^2+d := ((differentiable_id.sub_const c).norm_sq ℝ).add_const d
    exact Differentiable.mul (by fun_prop : Differentiable ℝ fun x : Space => x k - c k) (this.inv fun x => (p x).ne')
  have d1 (k x) : fderiv ℝ (F k) x (ee k) = (Q - (2:ℝ) • (F k * F k)) x :=
    (lined (df k x) _).unique (((dco x c k).div ((dnsq x c k).add_const d) (p _).ne').congr_deriv (by simp [eF, eQ]; /-> k : Fin 3;  x : Space  ⊢ (‖x - c‖ ^ 2 + d - (x.ofLp k - c.ofLp k) * (2 * (x.ofLp k - c.ofLp k))) / (‖x - c‖ ^ 2 + d) ^ 2 = (‖x - c‖ ^ 2 + d)⁻¹ - 2 * ((x.ofLp k - c.ofLp k) / (‖x - c‖ ^ 2 + d) * ((x.ofLp k - c.ofLp k) / (‖x - c‖ ^ 2 + d))) -/ field_simp))
  have d2 (k x) : fderiv ℝ (sm u u) x (ee k) = u x * ((2:ℝ) • D k u) x :=
    (lined (sm u u).differentiableAt _).unique (((lined u.differentiableAt (ee k)).mul (lined u.differentiableAt (ee k))).congr_deriv (by simp [D_apply]; /-> k : Fin 3;  x : Space  ⊢ (fderiv ℝ (⇑u) x) (ee k) * u x + u x * (fderiv ℝ (⇑u) x) (ee k) = u x * (2 * (fderiv ℝ (⇑u) x) (ee k)) -/ ring))
  have I (k) : wf (F k) u ((2:ℝ) • D k u) + wf (Q - (2:ℝ) • (F k * F k)) u u = 0 := by
    have := integral_mul_fderiv_eq_neg_fderiv_mul_of_integrable (μ := volume) (f := F k) (g := sm u u) (v := ee k)
    simp only [d1, d2] at this
    --> this : Integrable (fun x => (Q - 2 • (F k * F k)) x * (sm u u) x) volume → Integrable (fun x => (F k) x * (u x * (2 • (D k) u) x)) volume → Integrable (fun x => (F k) x * (sm u u) x) volume → (∀ x ∈ tsupport ⇑(sm u u), DifferentiableAt ℝ (⇑(F k)) x) → (∀ x ∈ tsupport ⇑(F k), DifferentiableAt ℝ (⇑(sm u u)) x) → ∫ (x : Space), (F k) x * (u x * (2 • (D k) u) x) = -∫ (x : Space), (Q - 2 • (F k * F k)) x * (sm u u) x
    exact eq_neg_iff_add_eq_zero.1 (this (int3 _ u u) (int3 ..) (int3 _ u u) (fun x _ => df k x) (fun x _ => (sm u u).differentiableAt))
  refine ⟨_, hwf Q u u, (hwf Q u u).le (((HI.sum' univ fun k => ((hip (D k u) (D k u)).mul 4).add (((hwf (F k) u ((2:ℝ) • D k u)).add (hwf (Q - (2:ℝ) • (F k * F k)) u u)).mul 2))).cg (fun _ => rfl) (by simp only [I]; simp [kf_def, mul_sum])) fun x => ?_⟩
  --> x : Space
  --> ⊢ Q x * (u x * u x) ≤ ∑ i, (4 * (((D i) u) x * ((D i) u) x) + 2 * ((F i) x * (u x * (2 • (D i) u) x) + (Q - 2 • (F i * F i)) x * (u x * u x)))
  have : F 0 x^2+F 1 x^2+F 2 x^2 ≤ Q x := by simp only [eF, eQ]; field_simp; /-> ⊢ (x.ofLp 0 - c.ofLp 0) ^ 2 + (x.ofLp 1 - c.ofLp 1) ^ 2 + (x.ofLp 2 - c.ofLp 2) ^ 2 ≤ ‖x - c‖ ^ 2 + d -/ simp [nsq, hd.le]
  clear_value F Q
  simp [Fin.sum_univ_three]
  --> ⊢ Q x * (u x * u x) ≤ 4 * (((D 0) u) x * ((D 0) u) x) + 2 * ((F 0) x * (u x * (2 * ((D 0) u) x)) + (Q x - 2 * ((F 0) x * (F 0) x)) * (u x * u x)) + (4 * (((D 1) u) x * ((D 1) u) x) + 2 * ((F 1) x * (u x * (2 * ((D 1) u) x)) + (Q x - 2 * ((F 1) x * (F 1) x)) * (u x * u x))) + (4 * (((D 2) u) x * ((D 2) u) x) + 2 * ((F 2) x * (u x * (2 * ((D 2) u) x)) + (Q x - 2 * ((F 2) x * (F 2) x)) * (u x * u x)))
  have s (k) := sq_nonneg (2*D k u x + F k x*u x)
  --> s : ∀ (k : Fin 3), 0 ≤ (2 * ((D k) u) x + (F k) x * u x) ^ 2
  linarith [s 0, s 1, s 2, mul_le_mul_of_nonneg_right this (sq_nonneg (u x))]
lemma hardy (c : Space) (u : S) {W : Space → ℝ} {v e : ℝ} (he : 0 ≤ e) (h : HI (fun x => W x * (u x * u x)) v) (b : ∀ x, 0 < ‖x-c‖ → W x ≤ e/‖x-c‖^2) : v ≤ 4*e*kf u u := by
  have m (n : ℕ) : AEStronglyMeasurable (fun x : Space => ‖x-c‖^2/(‖x-c‖^2+1/(n+1))) := Measurable.aestronglyMeasurable (by fun_prop)
  have o (n : ℕ) (x : Space) : ‖‖x-c‖^2/(‖x-c‖^2+1/(n+1))‖ ≤ 1 := by
    rw [norm_of_nonneg (by positivity), div_le_one (by positivity)]; simp; /-> ⊢ 0 ≤ ↑n + 1 -/ positivity
  rw [← h.e]
  --> ⊢ ∫ (x : Space), W x * (u x * u x) ≤ 4 * e * (kf u) u
  refine le_of_tendsto' (tendsto_integral_of_dominated_convergence (F := fun (n : ℕ) x => ‖x-c‖^2/(‖x-c‖^2+1/(n+1)) * (W x * (u x * u x))) _ (fun n => (m n).mul h.i.1) h.i.norm (fun n => .of_forall fun x => ?_) ((ane c).mono fun x hx => ?_)) fun n => ?_
  --> n : ℕ;  x : Space
  --> ⊢ ‖‖x - c‖ ^ 2 / (‖x - c‖ ^ 2 + 1 / (↑n + 1)) * (W x * (u x * u x))‖ ≤ ‖W x * (u x * u x)‖
  · rw [norm_mul]; /-> ⊢ ‖‖x - c‖ ^ 2 / (‖x - c‖ ^ 2 + 1 / (↑n + 1))‖ * ‖W x * (u x * u x)‖ ≤ ‖W x * (u x * u x)‖ -/ exact mul_le_of_le_one_left (norm_nonneg _) (o n x)
  --> x : Space;  hx : 0 < ‖x - c‖
  --> ⊢ Filter.Tendsto (fun n => ‖x - c‖ ^ 2 / (‖x - c‖ ^ 2 + 1 / (↑n + 1)) * (W x * (u x * u x))) Filter.atTop (nhds (W x * (u x * u x)))
  · have := ((tendsto_const_nhds (x := ‖x-c‖^2)).div (tendsto_one_div_add_atTop_nhds_zero_nat.const_add (‖x-c‖^2)) (by positivity)).mul_const (W x * (u x * u x))
    --> this : Filter.Tendsto (fun x_1 => ((fun x_2 => ‖x - c‖ ^ 2) / fun x_2 => ‖x - c‖ ^ 2 + 1 / (↑x_2 + 1)) x_1 * (W x * (u x * u x))) Filter.atTop (nhds (‖x - c‖ ^ 2 / (‖x - c‖ ^ 2 + 0) * (W x * (u x * u x))))
    rwa [add_zero, div_self (by positivity), one_mul] at this
  --> n : ℕ
  --> ⊢ ∫ (a : Space), ‖a - c‖ ^ 2 / (‖a - c‖ ^ 2 + 1 / (↑n + 1)) * (W a * (u a * u a)) ≤ 4 * e * (kf u) u
  · obtain ⟨w, k, l⟩ := hardy0 c u (d := 1/(n+1)) (by positivity)
    --> w : ℝ;  k : HI (fun x => 1 / (‖x - c‖ ^ 2 + 1 / (↑n + 1)) * (u x * u x)) w;  l : w ≤ 4 * (kf u) u
    refine (integral_mono_ae (h.i.bdd_mul (m n) (.of_forall (o n))) (k.mul e).i ((ane c).mono fun x hx => ?_)).trans (by rw [(k.mul e).e]; /-> ⊢ e * w ≤ 4 * e * (kf u) u -/ nlinarith)
    --> x : Space;  hx : 0 < ‖x - c‖
    --> ⊢ (fun x => ‖x - c‖ ^ 2 / (‖x - c‖ ^ 2 + 1 / (↑n + 1)) * (W x * (u x * u x))) x ≤ (fun x => e * (1 / (‖x - c‖ ^ 2 + 1 / (↑n + 1)) * (u x * u x))) x
    have := mul_self_nonneg (u x)
    --> this : 0 ≤ u x * u x
    beta_reduce; grw [b x hx]; apply le_of_eq; /-> ⊢ … * (e / ‖x - c‖ ^ 2 * (u x * u x)) = … -/ field_simp
structure BM {X} [MeasurableSpace X] (f : X → ℝ) : Prop where
  m : Measurable f
  b : ∃ C, ∀ x, ‖f x‖ ≤ C
section
variable {X Y : Type*} [MeasurableSpace X] [MeasurableSpace Y] {f g : X → ℝ} {μ : Measure X} {ν : Measure Y} [IsProbabilityMeasure μ] [IsProbabilityMeasure ν]
lemma BM.i (h : BM f) : Integrable f μ := let ⟨C, b⟩ := h.b; .of_bound h.m.aestronglyMeasurable C (.of_forall b)
lemma BM.c (c : ℝ) : BM fun _ : X => c := ⟨measurable_const, _, fun _ => le_rfl⟩
lemma BM.add (h : BM f) (k : BM g) : BM fun x => f x + g x := let ⟨_, a⟩ := h.b; let ⟨_, b⟩ := k.b; ⟨h.m.add k.m, _, fun x => norm_add_le_of_le (a x) (b x)⟩
lemma BM.sub (h : BM f) (k : BM g) : BM fun x => f x - g x := let ⟨_, a⟩ := h.b; let ⟨_, b⟩ := k.b; ⟨h.m.sub k.m, _, fun x => norm_sub_le_of_le (a x) (b x)⟩
lemma BM.mul (h : BM f) (k : BM g) : BM fun x => f x * g x := let ⟨_, a⟩ := h.b; let ⟨_, b⟩ := k.b; ⟨h.m.mul k.m, _, fun x => norm_mul_le_of_le (a x) (b x)⟩
lemma BM.sq (h : BM f) : BM fun x => f x^2 := by simpa only [pow_two] using h.mul h
lemma BM.comp (h : BM f) {t : Y → X} (m : Measurable t) : BM fun y => f (t y) := let ⟨_, a⟩ := h.b; ⟨h.m.comp m, _, fun _ => a _⟩
lemma BM.int {u : X × Y → ℝ} (h : BM u) : BM fun x => ∫ y, u (x,y) ∂ν := let ⟨_, a⟩ := h.b
  ⟨h.m.stronglyMeasurable.integral_prod_right'.measurable, _, fun _ => norm_integral_le_of_norm_le_const (.of_forall fun _ => a _)⟩
def Var (μ : Measure X) (f : X → ℝ) := ∫ x, f x^2 ∂μ - (∫ x, f x ∂μ)^2
lemma BM.var (h : BM f) (c) : ∫ x, (f x - c)^2 ∂μ = Var μ f + (∫ x, f x ∂μ - c)^2 := by
  simp only [sub_sq, Var]
  --> ⊢ ∫ (x : X), f x ^ 2 - 2 * f x * c + c ^ 2 ∂μ = ∫ (x : X), f x ^ 2 ∂μ - (∫ (x : X), f x ∂μ) ^ 2 + ((∫ (x : X), f x ∂μ) ^ 2 - (2 * ∫ (x : X), f x ∂μ) * c + c ^ 2)
  have := ((BM.c 2).mul h).mul (.c c)
  --> this : BM fun x => 2 * f x * c
  rw [integral_add (h.sq.sub this).i (BM.c _).i, integral_sub h.sq.i this.i]; simp [integral_const_mul, integral_mul_const]; /-> ⊢ ∫ (a : X), f a ^ 2 ∂μ - (2 * ∫ (a : X), f a ∂μ) * c + c ^ 2 = ∫ (a : X), f a ^ 2 ∂μ - (∫ (a : X), f a ∂μ) ^ 2 + ((∫ (a : X), f a ∂μ) ^ 2 - (2 * ∫ (a : X), f a ∂μ) * c + c ^ 2) -/ ring
lemma tens {u e d : X × Y → ℝ} (h : BM u) (he : BM e) (hd : BM d) (a : ∀ y, Var μ (fun x => u (x,y)) ≤ ∫ x, e (x,y) ∂μ) (b : ∀ x, Var ν (fun y => u (x,y)) ≤ ∫ y, d (x,y) ∂ν) :
    Var (μ.prod ν) u ≤ ∫ p, e p + d p ∂μ.prod ν := by
  have m1 := h.int (ν := ν)
  --> m1 : BM fun x => ∫ (y : Y), u (x, y) ∂ν
  have m2 : BM fun y => ∫ x, u (x,y) ∂μ := (h.comp measurable_swap).int
  have B := integral_mono (μ := μ) (h.sq.int.sub m1.sq).i hd.int.i b
  --> B : ∫ (x : X), ∫ (y : Y), u (x, y) ^ 2 ∂ν - (∫ (y : Y), u (x, y) ∂ν) ^ 2 ∂μ ≤ ∫ (x : X), ∫ (y : Y), d (x, y) ∂ν ∂μ
  rw [integral_sub h.sq.int.i m1.sq.i, ← integral_prod _ h.sq.i, ← integral_prod _ hd.i] at B
  --> B : ∫ (z : X × Y), u z ^ 2 ∂μ.prod ν - ∫ (a : X), (∫ (y : Y), u (a, y) ∂ν) ^ 2 ∂μ ≤ ∫ (z : X × Y), d z ∂μ.prod ν
  have w := (h.sub (m2.comp measurable_snd)).sq
  --> w : BM fun x => (u x - ∫ (x_1 : X), u (x_1, x.2) ∂μ) ^ 2
  have A : ∫ p, (u p - ∫ x, u (x,p.2) ∂μ)^2 ∂μ.prod ν ≤ ∫ p, e p ∂μ.prod ν := by
    rw [integral_prod_symm _ w.i, integral_prod_symm _ he.i]
    --> ⊢ ∫ (y : Y), ∫ (x : X), (u (x, y) - ∫ (x_1 : X), u (x_1, (x, y).2) ∂μ) ^ 2 ∂μ ∂ν ≤ ∫ (y : Y), ∫ (x : X), e (x, y) ∂μ ∂ν
    refine integral_mono (w.comp measurable_swap).int.i (he.comp measurable_swap).int.i fun y => ?_
    --> y : Y  ⊢ ∫ (x : X), (u (x, y) - ∫ (x_1 : X), u (x_1, (x, y).2) ∂μ) ^ 2 ∂μ ≤ ∫ (x : X), e (x, y) ∂μ
    simpa [(h.comp measurable_prodMk_right).var] using a y
  have C : ∫ x, (∫ y, u (x,y) ∂ν - ∫ p, u p ∂μ.prod ν)^2 ∂μ ≤ ∫ p, (u p - ∫ x, u (x,p.2) ∂μ)^2 ∂μ.prod ν := by
    rw [integral_prod _ w.i]
    --> ⊢ … ≤ ∫ (x : X), ∫ (y : Y), (u (x, y) - ∫ (x_1 : X), u (x_1, (x, y).2) ∂μ) ^ 2 ∂ν ∂μ
    refine integral_mono (m1.sub (.c _)).sq.i w.int.i fun x => ?_
    --> x : X
    --> ⊢ (∫ (y : Y), u (x, y) ∂ν - ∫ (p : X × Y), u p ∂μ.prod ν) ^ 2 ≤ ∫ (y : Y), (u (x, y) - ∫ (x_1 : X), u (x_1, (x, y).2) ∂μ) ^ 2 ∂ν
    have k := h.comp (measurable_prodMk_left (x := x))
    --> k : BM fun y => u (x, y)
    have t := (k.sub m2).var (μ := ν)
    --> t : ∀ (c : ℝ), ∫ (x_1 : Y), (u (x, x_1) - ∫ (x : X), u (x, x_1) ∂μ - c) ^ 2 ∂ν = (Var ν fun x_1 => u (x, x_1) - ∫ (x : X), u (x, x_1) ∂μ) + (∫ (x_1 : Y), u (x, x_1) - ∫ (x : X), u (x, x_1) ∂μ ∂ν - c) ^ 2
    have := t (∫ y, (u (x,y) - ∫ x, u (x,y) ∂μ) ∂ν) ▸ integral_nonneg (μ := ν) fun _ => sq_nonneg _
    --> this : 0 ≤ (Var ν fun x_1 => u (x, x_1) - ∫ (x : X), u (x, x_1) ∂μ) + (∫ (x_1 : Y), u (x, x_1) - ∫ (x : X), u (x, x_1) ∂μ ∂ν - ∫ (y : Y), u (x, y) - ∫ (x : X), u (x, y) ∂μ ∂ν) ^ 2
    simpa [Var, integral_sub k.i m2.i, integral_prod_symm _ h.i] using this
  rw [m1.var, Var, ← integral_prod _ h.i] at C
  --> C : ∫ (x : X), (∫ (y : Y), u (x, y) ∂ν) ^ 2 ∂μ - (∫ (z : X × Y), u z ∂μ.prod ν) ^ 2 + (∫ (z : X × Y), u z ∂μ.prod ν - ∫ (p : X × Y), u p ∂μ.prod ν) ^ 2 ≤ …
  rw [Var, integral_add he.i hd.i]; /-> ⊢ ∫ (x : X × Y), u x ^ 2 ∂μ.prod ν - (∫ (x : X × Y), u x ∂μ.prod ν) ^ 2 ≤ ∫ (a : X × Y), e a ∂μ.prod ν + ∫ (a : X × Y), d a ∂μ.prod ν -/ linarith
end
def gm (a c : ℝ) := ProbabilityTheory.gaussianReal c (1/(2*a)).toNNReal
instance (a c) : IsProbabilityMeasure (gm a c) := by unfold gm; infer_instance
lemma gm_int {a : ℝ} (h : 0 < a) : ∃ C > 0, ∀ c (f : ℝ → ℝ), ∫ x, f x ∂gm a c = C * ∫ x, exp (-a*(x-c)^2) * f x := by
  refine ⟨(√(2*π*(1/(2*a))))⁻¹, by positivity, fun c f => ?_⟩
  --> c : ℝ;  f : ℝ → ℝ
  --> ⊢ ∫ (x : ℝ), f x ∂gm a c = (√(2 * π * (1 / (2 * a))))⁻¹ * ∫ (x : ℝ), rexp (-a * (x - c) ^ 2) * f x
  rw [gm, ProbabilityTheory.integral_gaussianReal_eq_integral_smul (by simpa), ← integral_const_mul]; congr 1; ext x
  --> x : ℝ
  --> ⊢ ProbabilityTheory.gaussianPDFReal c (1 / (2 * a)).toNNReal x • f x = (√(2 * π * (1 / (2 * a))))⁻¹ * (rexp (-a * (x - c) ^ 2) * f x)
  rw [ProbabilityTheory.gaussianPDFReal, coe_toNNReal _ (by positivity), smul_eq_mul, mul_assoc]; congr 3; /-> ⊢ -(x - c) ^ 2 / (2 * (1 / (2 * a))) = -a * (x - c) ^ 2 -/ field_simp
lemma poi1 {a : ℝ} (h : 0 < a) (c) {f d : ℝ → ℝ} (hf : BM f) (hd : BM d) (k : ∀ x, HasDerivAt f (d x) x) : Var (gm a c) f ≤ ∫ x, 1/(2*a) * d x^2 ∂gm a c := by
  have b1 := (hf.sub (.c (f c))).sq
  --> b1 : BM fun x => (f x - f c) ^ 2
  have b := hd.sq.sub ((BM.c (2*a)).mul b1)
  --> b : BM fun x => d x ^ 2 - 2 * a * (f x - f c) ^ 2
  suffices 0 ≤ ∫ x, d x^2 - 2*a*(f x - f c)^2 ∂gm a c by
    --> this : 0 ≤ ∫ (x : ℝ), d x ^ 2 - 2 * a * (f x - f c) ^ 2 ∂gm a c
    rw [integral_sub hd.sq.i ((BM.c _).mul b1).i, integral_const_mul, hf.var] at this
    --> this : 0 ≤ ∫ (a : ℝ), d a ^ 2 ∂gm a c - 2 * a * (Var (gm a c) f + (∫ (x : ℝ), f x ∂gm a c - f c) ^ 2)
    rw [integral_const_mul]; field_simp; /-> ⊢ Var (gm a c) f * 2 * a ≤ ∫ (a : ℝ), d a ^ 2 ∂gm a c -/ nlinarith [mul_nonneg h.le (sq_nonneg (∫ x, f x ∂gm a c - f c))]
  obtain ⟨C, hC, e⟩ := gm_int h
  --> C : ℝ;  hC : C > 0
  --> e : ∀ (c : ℝ) (f : ℝ → ℝ), ∫ (x : ℝ), f x ∂gm a c = C * ∫ (x : ℝ), rexp (-a * (x - c) ^ 2) * f x
  obtain ⟨K, hK⟩ := b.b
  --> K : ℝ;  hK : ∀ (x : ℝ), ‖d x ^ 2 - 2 * a * (f x - f c) ^ 2‖ ≤ K
  rw [e]; apply mul_nonneg hC.le
  --> ⊢ 0 ≤ ∫ (x : ℝ), rexp (-a * (x - c) ^ 2) * (d x ^ 2 - 2 * a * (f x - f c) ^ 2)
  have i := ((integrable_exp_neg_mul_sq h).comp_sub_right c).mul_bdd b.m.aestronglyMeasurable (.of_forall hK)
  --> i : Integrable (fun x => rexp (-a * (x - c) ^ 2) * (d x ^ 2 - 2 * a * (f x - f c) ^ 2)) volume
  let P (x) := exp (-a*(x-c)^2) * (f x - f c)^2 / (x-c)
  have cf : Continuous f := continuous_iff_continuousAt.2 fun x => (k x).continuousAt
  have cP : Continuous P := by
    have : Continuous (dslope f c) := continuousOn_univ.1 ((continuousOn_dslope Filter.univ_mem).2 ⟨cf.continuousOn, (k c).differentiableAt⟩)
    refine (by fun_prop : Continuous fun x => exp (-a*(x-c)^2) * (f x - f c) * dslope f c x).congr fun x => ?_
    --> x : ℝ  ⊢ rexp (-a * (x - c) ^ 2) * (f x - f c) * dslope f c x = P x
    by_cases e : x = c; simp [P, e]; simp [P, dslope_of_ne _ e, slope]; /-> e : ¬x = c  ⊢ rexp (-(a * (x - c) ^ 2)) * (f x - f c) * ((x - c)⁻¹ * (f x - f c)) = rexp (-(a * (x - c) ^ 2)) * (f x - f c) ^ 2 / (x - c) -/ ring
  have key (l r) (o : l ≤ r) (n : ∀ x ∈ Set.Ioo l r, x - c ≠ 0) : P r - P l ≤ ∫ x in l..r, exp (-a*(x-c)^2) * (d x^2 - 2*a*(f x - f c)^2) := by
    refine intervalIntegral.sub_le_integral_of_hasDeriv_right_of_le (g' := fun x => exp (-a*(x-c)^2) * (d x^2 - 2*a*(f x - f c)^2 - (d x - (f x-f c)/(x-c))^2)) o cP.continuousOn (fun x hx => HasDerivAt.hasDerivWithinAt ?_) i.integrableOn fun x _ => mul_le_mul_of_nonneg_left (sub_le_self _ (sq_nonneg _)) (exp_pos _).le
    --> x : ℝ;  hx : x ∈ Set.Ioo l r
    --> ⊢ HasDerivAt P (rexp (-a * (x - c) ^ 2) * (d x ^ 2 - 2 * a * (f x - f c) ^ 2 - (d x - (f x - f c) / (x - c)) ^ 2)) x
    have t := (hasDerivAt_id' x).sub_const c
    --> t : HasDerivAt (fun x => x - c) 1 x
    have := n x hx
    --> this : x - c ≠ 0
    exact ((((t.fun_pow 2).const_mul (-a)).exp.fun_mul (((k x).sub_const (f c)).fun_pow 2)).fun_div t this).congr_deriv (by norm_num; field_simp; /-> ⊢ (f x - f c) * ((x - c) * 2 * (-(a * (x - c) * (f x - f c)) + d x) - (f x - f c)) = (x - c) ^ 2 * (d x ^ 2 - a * 2 * (f x - f c) ^ 2) - ((x - c) * d x - (f x - f c)) ^ 2 -/ ring)
  refine ge_of_tendsto (intervalIntegral_tendsto_integral i Filter.tendsto_neg_atTop_atBot Filter.tendsto_id) ?_
  --> ⊢ ∀ᶠ (c_1 : ℝ) in Filter.atTop, 0 ≤ ∫ (x : ℝ) in -c_1..id c_1, …
  filter_upwards [Filter.eventually_ge_atTop c, Filter.eventually_ge_atTop (-c)] with r r1 r2
  --> r : ℝ;  r1 : c ≤ r;  r2 : -c ≤ r
  --> ⊢ 0 ≤ ∫ (x : ℝ) in -r..id r, rexp (-a * (x - c) ^ 2) * (d x ^ 2 - 2 * a * (f x - f c) ^ 2)
  rw [← intervalIntegral.integral_add_adjacent_intervals (b := c) i.intervalIntegrable i.intervalIntegrable]
  --> ⊢ 0 ≤ (∫ (x : ℝ) in -r..c, …) + ∫ (x : ℝ) in c..id r, rexp (-a * (x - c) ^ 2) * (d x ^ 2 - 2 * a * (f x - f c) ^ 2)
  have : 0 ≤ P r := div_nonneg (by positivity) (by linarith)
  have : P (-r) ≤ 0 := div_nonpos_of_nonneg_of_nonpos (by positivity) (by linarith)
  simp only [id]
  --> ⊢ 0 ≤ … + ∫ (x : ℝ) in c..r, …
  linarith [key (-r) c (by linarith) fun x h => sub_ne_zero.2 h.2.ne, key c r r1 fun x h => sub_ne_zero.2 h.1.ne']
def v3 (p : ℝ × ℝ × ℝ) : Space := p.1 • ee 0 + (p.2.1 • ee 1 + p.2.2 • ee 2)
lemma int_v3 {F : Space → ℝ} (i : Integrable F) : ∫ x, F x = ∫ x, ∫ y, ∫ z, F (v3 (x,y,z)) := by
  let e : Space ≃ᵐ ℝ × ℝ × ℝ := (MeasurableEquiv.toLp 2 _).symm.trans ((MeasurableEquiv.piFinSuccAbove (fun _ => ℝ) 0).trans ((MeasurableEquiv.refl ℝ).prodCongr MeasurableEquiv.finTwoArrow))
  have m : MeasurePreserving e := ((MeasurePreserving.id volume).prod (volume_preserving_finTwoArrow ℝ)).comp ((volume_preserving_piFinSuccAbove (fun _ => ℝ) 0).comp (PiLp.volume_preserving_ofLp (Fin 3)))
  have q (p) : v3 p = e.symm p := by
    obtain ⟨x, rfl⟩ := e.surjective p
    --> x : Space  ⊢ v3 (e x) = e.symm (e x)
    rw [e.symm_apply_apply]; show v3 (x 0, x 1, x 2) = x; ext i; /-> i : Fin 3  ⊢ (v3 (x.ofLp 0, x.ofLp 1, x.ofLp 2)).ofLp i = x.ofLp i -/ fin_cases i <;> simp [v3, ee]
  have j : Integrable (fun p => F (e.symm p)) (volume.prod volume) := (m.symm e).integrable_comp_of_integrable i
  rw [← (m.symm e).integral_comp' F]; simp only [q]
  --> ⊢ ∫ (x : ℝ × ℝ × ℝ), F (e.symm x) ∂volume = ∫ (x : ℝ) (y : ℝ) (z : ℝ), F (e.symm (x, y, z))
  exact (integral_prod _ j).trans (integral_congr_ae (j.prod_right_ae.mono fun x h => integral_prod _ h))
lemma bmC (f : Cb) : BM f := ⟨f.continuous.measurable, _, f.norm_coe_le_norm⟩
lemma bmS (f : S) : BM f := bmC f.toBoundedContinuousFunction
lemma poi {g : G} (p : 0 < g.a) (w : g.w = 1) (u : S) : g.a * wf g.b u u ≤ (∑ k, wf g.b (D k u) (D k u))/2 + g.a / p32 (π/g.a) * ip g.s u^2 := by
  have b (u : S) := (bmS u).comp (t := v3) (by unfold v3; /-> ⊢ Measurable fun p => p.1 • ee 0 + (p.2.1 • ee 1 + p.2.2 • ee 2) -/ fun_prop)
  --> b : ∀ (u : S), BM fun y => u (v3 y)
  have d (k) := (BM.c (1/(2*g.a))).mul (b (D k u)).sq
  --> d : ∀ (k : Fin 3), BM fun x => 1 / (2 * g.a) * ((D k) u) (v3 x) ^ 2
  have l (k) (t : ℝ) : HasDerivAt (fun t : ℝ => t • ee k) (ee k) t := by simpa using (hasDerivAt_id' t).smul_const (ee k)
  have T := tens (μ := gm g.a g.x) (b u) (d 0) ((d 1).add (d 2))
    (fun y => poi1 p _ ((b u).comp (by fun_prop)) ((b _).comp (by fun_prop)) fun t => u.differentiableAt.hasFDerivAt.comp_hasDerivAt t ((l 0 t).add_const (y.1 • ee 1 + y.2 • ee 2)))
    fun x => tens (μ := gm g.a g.y) (ν := gm g.a g.z) ((b u).comp measurable_prodMk_left) ((d 1).comp measurable_prodMk_left) ((d 2).comp measurable_prodMk_left)
      (fun y => poi1 p _ ((b u).comp (by fun_prop)) ((b _).comp (by fun_prop)) fun t => u.differentiableAt.hasFDerivAt.comp_hasDerivAt t (((l 1 t).add_const (y • ee 2)).const_add (x • ee 0)))
      (fun y => poi1 p _ ((b u).comp (by fun_prop)) ((b _).comp (by fun_prop)) fun t => u.differentiableAt.hasFDerivAt.comp_hasDerivAt t (((l 2 t).const_add (y • ee 1)).const_add (x • ee 0)))
  --> T : (Var ((gm g.a g.x).prod ((gm g.a g.y).prod (gm g.a g.z))) fun y => u (v3 y)) ≤ ∫ (p : ℝ × ℝ × ℝ), 1 / (2 * g.a) * ((D 0) u) (v3 p) ^ 2 + (1 / (2 * g.a) * ((D 1) u) (v3 p) ^ 2 + 1 / (2 * g.a) * ((D 2) u) (v3 p) ^ 2) ∂(gm g.a g.x).prod ((gm g.a g.y).prod (gm g.a g.z))
  obtain ⟨C, hC, e⟩ := gm_int p
  --> C : ℝ;  hC : C > 0
  --> e : ∀ (c : ℝ) (f : ℝ → ℝ), ∫ (x : ℝ), f x ∂gm g.a c = C * ∫ (x : ℝ), rexp (-g.a * (x - c) ^ 2) * f x
  have E {F : Space → ℝ} (h : BM F) : ∫ x, F (v3 x) ∂(gm g.a g.x).prod ((gm g.a g.y).prod (gm g.a g.z)) = C^3 * ∫ x, g.s x * F x := by
    have k := h.comp (t := v3) (by unfold v3; fun_prop)
    --> k : BM fun y => F (v3 y)
    obtain ⟨K, hK⟩ := h.b
    --> K : ℝ;  hK : ∀ (x : Space), ‖F x‖ ≤ K
    rw [integral_prod _ k.i, int_v3 (g.s.integrable.mul_bdd h.m.aestronglyMeasurable (.of_forall hK))]
    --> ⊢ ∫ (x : ℝ), ∫ (y : ℝ × ℝ), F (v3 (x, y)) ∂(gm g.a g.y).prod (gm g.a g.z) ∂gm g.a g.x = C ^ 3 * ∫ (x : ℝ) (y : ℝ) (z : ℝ), g.s (v3 (x, y, z)) * F (v3 (x, y, z))
    simp only [fun x => integral_prod (μ := gm g.a g.y) (ν := gm g.a g.z) _ (k.comp (measurable_prodMk_left (x := x))).i, e, ← integral_const_mul]
    --> ⊢ ∫ (a : ℝ) (a_1 : ℝ) (a_2 : ℝ), C * (rexp (-g.a * (a - g.x) ^ 2) * (C * (rexp (-g.a * (a_1 - g.y) ^ 2) * (C * (rexp (-g.a * (a_2 - g.z) ^ 2) * F (v3 (a, a_1, a_2))))))) = ∫ (a : ℝ) (a_1 : ℝ) (a_2 : ℝ), C ^ 3 * (g.s (v3 (a, a_1, a_2)) * F (v3 (a, a_1, a_2)))
    congr 1; ext x; congr 1; ext y; congr 1; ext z
    --> x y z : ℝ
    --> ⊢ C * (rexp (-g.a * (x - g.x) ^ 2) * (C * (rexp (-g.a * (y - g.y) ^ 2) * (C * (rexp (-g.a * (z - g.z) ^ 2) * F (v3 (x, y, z))))))) = C ^ 3 * (g.s (v3 (x, y, z)) * F (v3 (x, y, z)))
    generalize F _ = t
    --> t : ℝ
    --> ⊢ C * (rexp (-g.a * (x - g.x) ^ 2) * (C * (rexp (-g.a * (y - g.y) ^ 2) * (C * (rexp (-g.a * (z - g.z) ^ 2) * t))))) = C ^ 3 * (g.s (v3 (x, y, z)) * t)
    simp [s_ap p, G.f, w, nsq, v3, ee, G.c, mul_add, exp_add]; /-> ⊢ C * (rexp (-(g.a * (x - g.x) ^ 2)) * (C * (rexp (-(g.a * (y - g.y) ^ 2)) * (C * (rexp (-(g.a * (z - g.z) ^ 2)) * t))))) = C ^ 3 * (rexp (-(g.a * (x - g.x) ^ 2)) * rexp (-(g.a * (y - g.y) ^ 2)) * rexp (-(g.a * (z - g.z) ^ 2)) * t) -/ ring
  have o := E (BM.c 1)
  --> o : ∫ (x : ℝ × ℝ × ℝ), 1 ∂(gm g.a g.x).prod ((gm g.a g.y).prod (gm g.a g.z)) = C ^ 3 * ∫ (x : Space), g.s x * 1
  simp [s_ap p, G.int p, w] at o
  --> o : 1 = C ^ 3 * p32 (π / g.a)
  rw [Var, integral_add (d 0).i ((d 1).add (d 2)).i, integral_add (d 1).i (d 2).i] at T
  have W (u : S) : ∫ x, g.s x * u x^2 = wf g.b u u := by simp only [wf_def, s_ap p, b_ap p.le, sq]
  simp only [integral_const_mul, E (bmS u), fun u => E (bmS u).sq, W, ← ip_def] at T
  --> T : C ^ 3 * ((wf g.b) u) u - (C ^ 3 * (ip g.s) u) ^ 2 ≤ 1 / (2 * g.a) * (C ^ 3 * ((wf g.b) ((D 0) u)) ((D 0) u)) + (1 / (2 * g.a) * (C ^ 3 * ((wf g.b) ((D 1) u)) ((D 1) u)) + 1 / (2 * g.a) * (C ^ 3 * ((wf g.b) ((D 2) u)) ((D 2) u)))
  rw [eq_inv_of_mul_eq_one_right o.symm, Fin.sum_univ_three, div_inv_eq_mul]
  --> ⊢ g.a * ((wf g.b) u) u ≤ (((wf g.b) ((D 0) u)) ((D 0) u) + ((wf g.b) ((D 1) u)) ((D 1) u) + ((wf g.b) ((D 2) u)) ((D 2) u)) / 2 + g.a * C ^ 3 * (ip g.s) u ^ 2
  field_simp at T; /-> T : (((wf g.b) u) u - C ^ 3 * (ip g.s) u ^ 2) * 2 * g.a ≤ ((wf g.b) ((D 0) u)) ((D 0) u) + (((wf g.b) ((D 1) u)) ((D 1) u) + ((wf g.b) ((D 2) u)) ((D 2) u)) -/ linarith

end Z
namespace Z
open MeasureTheory Finset Real
open G Function
abbrev Cf := Fin 28 → Space
def pW : S := (⟨1/p32 π,1,0,0,0⟩ : G).s
lemma pw_ap (x) : pW x = (⟨1/p32 π,1,0,0,0⟩ : G).f x := s_ap one_pos x
lemma pw_pos (x) : 0 ≤ pW x := by simp only [pw_ap, G.f, p32]; /-> ⊢ 0 ≤ 1 / (π * √π) * rexp (-1 * ‖x - { w := 1 / (π * √π), a := 1, x := 0, y := 0, z := 0 }.c‖ ^ 2) -/ positivity
lemma pw_int : ∫ x, pW x = 1 := by simp only [pw_ap]; rw [G.int one_pos]; simp only [div_one, p32]; /-> ⊢ 1 / (π * √π) * (π * √π) = 1 -/ field_simp
lemma upd_mp (i : Fin 28) : MeasurePreserving (fun p : Cf × Space => (update p.1 i p.2, p.1 i)) (volume.prod volume) (volume.prod volume) := by
  have e := volume_preserving_piFinSuccAbove (fun _ : Fin 28 => Space) i
  --> e : MeasurePreserving (⇑(MeasurableEquiv.piFinSuccAbove (fun x => Space) i)) volume volume
  have I := MeasurePreserving.id (volume : Measure Space)
  --> I : MeasurePreserving id volume volume
  have m := ((e.symm _).prod I).comp ((Measure.measurePreserving_swap.prod I).comp (Measure.measurePreserving_swap.comp ((measurePreserving_prodAssoc volume volume volume).comp (e.prod I))))
  --> m : MeasurePreserving (Prod.map (⇑(MeasurableEquiv.piFinSuccAbove (fun x => Space) i).symm) id ∘ Prod.map Prod.swap id ∘ Prod.swap ∘ ⇑MeasurableEquiv.prodAssoc ∘ Prod.map (⇑(MeasurableEquiv.piFinSuccAbove (fun x => Space) i)) id) (volume.prod volume) (volume.prod volume)
  have q : (fun p : Cf × Space => (update p.1 i p.2, p.1 i)) = fun p => (Fin.insertNth (α := fun _ => Space) i p.2 (Fin.removeNth i p.1), p.1 i) := by simp
  rw [q]; /-> ⊢ MeasurePreserving (fun p => (i.insertNth p.2 (i.removeNth p.1), p.1 i)) (volume.prod volume) (volume.prod volume) -/ exact m
lemma upd_i {F : Cf → ℝ} (h : Integrable F) (u : S) (i) : Integrable (fun p : Cf × Space => F (update p.1 i p.2) * u (p.1 i)) (volume.prod volume) := by
  have := (upd_mp i).integrable_comp_of_integrable (h.mul_prod (u.integrable (μ := volume)))
  --> this : Integrable ((fun z => F z.1 * u z.2) ∘ fun p => (update p.1 i p.2, p.1 i)) (volume.prod volume)
  exact this
lemma upd {F : Cf → ℝ} (h : Integrable F) (i) : HI (fun x : Cf => pW (x i) * ∫ y, F (update x i y)) (∫ x, F x) := by
  have k := upd_i h pW i
  --> k : Integrable (fun p => F (update p.1 i p.2) * pW (p.1 i)) (volume.prod volume)
  refine (hI k.integral_prod_left).cg (fun x => by simp only [integral_mul_const]; ring) ?_
  --> ⊢ ∫ (x : Cf) (y : Space), F (update (x, y).1 i (x, y).2) * pW ((x, y).1 i) = ∫ (x : Cf), F x
  rw [← integral_prod _ k]
  --> ⊢ ∫ (z : Cf × Space), F (update z.1 i z.2) * pW (z.1 i) ∂volume.prod volume = ∫ (x : Cf), F x
  have := integral_map (μ := volume.prod volume) (upd_mp i).measurable.aemeasurable (f := fun p => F p.1 * pW p.2) (by rw [(upd_mp i).map_eq]; /-> ⊢ AEStronglyMeasurable (fun p => F p.1 * pW p.2) (volume.prod volume) -/ exact (h.mul_prod pW.integrable).1)
  --> this : ∫ (y : (Fin 28 → Space) × Space), F y.1 * pW y.2 ∂Measure.map (fun p => (update p.1 i p.2, p.1 i)) (volume.prod volume) = ∫ (x : Cf × Space), F (update x.1 i x.2, x.1 i).1 * pW (update x.1 i x.2, x.1 i).2 ∂volume.prod volume
  rw [(upd_mp i).map_eq, integral_prod_mul, pw_int, mul_one] at this; /-> this : ∫ (x : Fin 28 → Space), F x = … -/ exact this.symm
structure Ni (F : Cf → ℝ) : Prop where
  b : BM F
  i : Integrable F
def dd (F H : Cf → ℝ) := ∫ x, F x * H x
def Rk (u v : S) (F : Cf → ℝ) (i : Fin 28) (x : Cf) := u (x i) * ∫ y, v y * F (update x i y)
section
variable {F H : Cf → ℝ}
lemma Ni.mul (h : Ni F) (b : BM H) : Ni fun x => H x * F x := let ⟨_, c⟩ := b.b; ⟨b.mul h.b, h.i.bdd_mul b.m.aestronglyMeasurable (.of_forall c)⟩
lemma Ni.dd (h : Ni F) (k : Ni H) : HI (fun x => F x * H x) (dd F H) := hI (k.mul h.b).i
lemma dd_comm (F H) : dd F H = dd H F := by simp only [dd, mul_comm]
lemma Ni.rk (h : Ni F) (u v i) : Ni (Rk u v F i) := by
  obtain ⟨C, c⟩ := h.b.b
  --> C : ℝ;  c : ∀ (x : Cf), ‖F x‖ ≤ C
  refine ⟨((bmS u).comp (measurable_pi_apply i)).mul ⟨?_, ∫ y, ‖v y‖ * C, fun x => norm_integral_le_of_norm_le (v.integrable.norm.mul_const C) (.of_forall fun y => norm_mul_le_of_le le_rfl (c _))⟩, ?_⟩
  --> ⊢ Measurable fun x => ∫ (y : Space), v y * F (update x i y)
  · have : Measurable fun p : Cf × Space => v p.2 * F (update p.1 i p.2) := ((bmS v).m.comp measurable_snd).mul (h.b.m.comp measurable_update')
    exact this.stronglyMeasurable.integral_prod_right'.measurable
  --> ⊢ Integrable (Rk u v F i) volume
  · refine ((upd_i h.i u i).bdd_mul (f := fun p => v p.2) (Continuous.aestronglyMeasurable (by fun_prop)) (.of_forall fun p => Sb v _)).integral_prod_left.congr (.of_forall fun x => ?_)
    --> x : Cf
    --> ⊢ (fun x => ∫ (y : Space), v (x, y).2 * (F (update (x, y).1 i (x, y).2) * u ((x, y).1 i))) x = Rk u v F i x
    simp only [Rk, ← mul_assoc, integral_mul_const]; /-> ⊢ (∫ (a : Space), v a * F (update x i a)) * u (x i) = u (x i) * ∫ (y : Space), v y * F (update x i y) -/ ring
lemma rk_up (u v F i x y) : Rk u v F i (update x i y) = u y * ∫ y, v y * F (update x i y) := by simp [Rk]
lemma rk_adj (h : Ni F) (k : Ni H) (u v i) : dd (Rk u v F i) H = dd F (Rk v u H i) := by
  rw [dd, dd, ← (upd ((h.rk u v i).dd k).i i).e, ← (upd (h.dd (k.rk v u i)).i i).e]; congr 1; ext x; congr 1
  --> x : Cf
  --> ⊢ ∫ (y : Space), Rk u v F i (update x i y) * H (update x i y) = ∫ (y : Space), F (update x i y) * Rk v u H i (update x i y)
  simp only [rk_up]; conv_lhs => simp only [mul_right_comm (u _) (integral _ _), integral_mul_const]
  --> ⊢ (∫ (a : Space), u a * H (update x i a)) * ∫ (y : Space), v y * F (update x i y) = ∫ (y : Space), F (update x i y) * (v y * ∫ (y : Space), u y * H (update x i y))
  simp only [← mul_assoc, integral_mul_const]; simp only [mul_comm (F _)]; /-> ⊢ … = (∫ (a : Space), v a * F (update x i a)) * … -/ ring
lemma rk_comm (h : Ni F) (a b c d) {i j} (n : i ≠ j) : Rk a b (Rk c d F j) i = Rk c d (Rk a b F i) j := by
  ext x; obtain ⟨C, hC⟩ := h.b.b
  --> x : Cf;  C : ℝ;  hC : ∀ (x : Cf), ‖F x‖ ≤ C  ⊢ Rk a b (Rk c d F j) i x = Rk c d (Rk a b F i) j x
  have m : Measurable fun p : Space × Space => F (update (update x i p.1) j p.2) := h.b.m.comp (by fun_prop)
  have := integral_integral_swap (μ := volume) (ν := volume) (f := fun y z => b y * d z * F (update (update x i y) j z)) ((b.integrable.mul_prod d.integrable).mul_bdd m.aestronglyMeasurable (.of_forall fun _ => hC _))
  --> this : ∫ (x_1 : Space) (y : Space), b x_1 * d y * F (update (update x i x_1) j y) = ∫ (y : Space) (x_1 : Space), b x_1 * d y * F (update (update x i x_1) j y)
  simp only [Rk, update_of_ne n, update_of_ne n.symm, mul_left_comm (b _) (c _), mul_left_comm (d _) (a _), integral_const_mul]
  --> ⊢ a (x i) * (c (x j) * ∫ (a : Space), b a * ∫ (y : Space), d y * F (update (update x i a) j y)) = c (x j) * (a (x i) * ∫ (a : Space), d a * ∫ (y : Space), b y * F (update (update x j a) i y))
  rw [mul_left_comm]; congr 2
  --> ⊢ ∫ (a : Space), b a * ∫ (y : Space), d y * F (update (update x i a) j y) = ∫ (a : Space), d a * ∫ (y : Space), b y * F (update (update x j a) i y)
  simp only [← integral_const_mul, ← mul_assoc]; rw [this]; /-> ⊢ ∫ (y : Space) (x_1 : Space), b x_1 * d y * F (update (update x i x_1) j y) = ∫ (a : Space) (a_1 : Space), d a * b a_1 * F (update (update x j a) i a_1) -/ simp only [update_comm n, mul_comm (b _)]
lemma rk_off (h : Ni F) (a b c d) {i j} (n : i ≠ j) : dd (Rk a b F i) (Rk c d F j) = dd (Rk d c F j) (Rk b a F i) := by
  rw [rk_adj h (h.rk ..), rk_adj h (h.rk ..), rk_comm h _ _ _ _ n]
lemma hss {a b : Fin 28 → Cf → ℝ} (s) (h : ∀ i, Ni (a i)) (k : ∀ i, Ni (b i)) : HI (fun x => (∑ i ∈ s, a i x) * ∑ i ∈ s, b i x) (∑ i ∈ s, ∑ j ∈ s, dd (a i) (b j)) := by
  simp only [sum_mul_sum]; /-> ⊢ HI (fun x => ∑ i ∈ s, ∑ j ∈ s, a i x * b j x) (∑ i ∈ s, ∑ j ∈ s, dd (a i) (b j)) -/ exact .sum' _ fun i => .sum' _ fun j => (h i).dd (k j)
end
structure St where
  f : Cf → ℝ
  d : ContDiff ℝ (⊤ : ℕ∞) f
  c : HasCompactSupport f
  p : Pauli 14 f
  n : ∫ x, f x^2 = 1
def unc (f : Cb) (e w : ℝ) (ψ C B : S) := 2*(wf f ψ C - wf f ψ B) - (1+e)*(ip C C - ip B B) - w
namespace St
variable (P : St)
lemma ni : Ni P.f := ⟨⟨P.d.continuous.measurable, P.d.continuous.bounded_above_of_compact_support P.c⟩, P.d.continuous.integrable_of_hasCompactSupport P.c⟩
lemma one : HI (fun x => P.f x * P.f x) 1 := ⟨(P.ni.dd P.ni).i, by simpa only [sq] using P.n⟩
def sl (i : Fin 28) (x : Cf) : S := (P.c.comp_isClosedEmbedding (isClosedEmbedding_update x i)).toSchwartzMap (P.d.comp (contDiff_update _ x i))
lemma sl_ap (i x y) : P.sl i x y = P.f (update x i y) := rfl
/-- `q`, summed over the electrons, has the same expectation as the density `F`. -/
def Ev (q : S → ℝ) (F : Cf → ℝ) := ∃ v, HI (fun x : Cf => ∑ i, pW (x i) * q (P.sl i x)) v ∧ HI F v
def Dom (q : S → ℝ) (F : Cf → ℝ) := ∃ v w, HI (fun x : Cf => ∑ i, pW (x i) * q (P.sl i x)) v ∧ HI F w ∧ v ≤ w
section
variable {P} {q r : S → ℝ} {F H : Cf → ℝ}
lemma Ev.dom (h : P.Ev q F) (c : ℝ) : P.Dom (fun u => c * q u) fun x => c * F x := let ⟨_, a, b⟩ := h
  ⟨_, _, (a.mul c).cg (fun x => by simp only [mul_sum, mul_left_comm]) rfl, b.mul c, le_rfl⟩
lemma Dom.mul (h : P.Dom q F) {c : ℝ} (p : 0 ≤ c) : P.Dom (fun u => c * q u) fun x => c * F x := let ⟨_, _, a, b, l⟩ := h
  ⟨_, _, (a.mul c).cg (fun x => by simp only [mul_sum, mul_left_comm]) rfl, b.mul c, by gcongr⟩
lemma Dom.add (h : P.Dom q F) (k : P.Dom r H) : P.Dom (fun u => q u + r u) fun x => F x + H x := let ⟨_, _, a, b, l⟩ := h; let ⟨_, _, c, d, m⟩ := k
  ⟨_, _, (a.add c).cg (fun x => by simp only [mul_add, sum_add_distrib]) rfl, b.add d, add_le_add l m⟩
lemma Dom.sum {ι} (s : Finset ι) {q : ι → S → ℝ} {F : ι → Cf → ℝ} (h : ∀ i ∈ s, P.Dom (q i) (F i)) : P.Dom (fun u => ∑ i ∈ s, q i u) fun x => ∑ i ∈ s, F i x := by
  choose! v w a b l using h
  --> v w : ι → ℝ;  a : ∀ i ∈ s, HI (fun x => ∑ i_1, pW (x i_1) * q i (P.sl i_1 x)) (v i)
  --> b : ∀ i ∈ s, HI (F i) (w i);  l : ∀ i ∈ s, v i ≤ w i
  exact ⟨_, _, (HI.sum s a).cg (fun x => by simp only [mul_sum]; exact sum_comm) rfl, .sum s b, sum_le_sum l⟩
lemma Dom.cg (h : P.Dom q F) (e : ∀ u, q u = r u) (i : Integrable H) (l : ∀ x, F x ≤ H x) : P.Dom r H := by
  obtain ⟨_, _, a, b, m⟩ := h; rw [← funext e]; /-> w✝¹ w✝ : ℝ;  a : HI (fun x => ∑ i, pW (x i) * q (P.sl i x)) w✝¹;  b : HI F w✝;  m : w✝¹ ≤ w✝  ⊢ P.Dom q H -/ exact ⟨_, _, a, hI i, m.trans (b.le (hI i) l)⟩
end
lemma ev {q : S → ℝ} {F : Fin 28 → Cf → ℝ} (h : ∀ i, Integrable (F i)) (e : ∀ i x, q (P.sl i x) = ∫ y, F i (update x i y)) : P.Ev q fun x => ∑ i, F i x :=
  ⟨_, by simp only [e]; exact .sum' _ fun i => upd (h i) i, .sum' _ fun i => hI (h i)⟩
lemma cm {q : S → ℝ} {a b c d : Fin 28 → Cf → ℝ} (ha : ∀ i, Ni (a i)) (hb : ∀ i, Ni (b i)) (hc : ∀ i, Ni (c i)) (hd : ∀ i, Ni (d i))
    (o : ∀ i j, i ≠ j → dd (a i) (b j) = dd (c j) (d i)) (e : ∀ i x, q (P.sl i x) = (∫ y, a i (update x i y) * b i (update x i y)) - ∫ y, c i (update x i y) * d i (update x i y)) :
    P.Ev q fun x => (∑ i, a i x) * (∑ i, b i x) - (∑ i, c i x) * ∑ i, d i x := by
  refine ⟨_, (HI.sum' univ fun i => (upd ((ha i).dd (hb i)).i i).sub (upd ((hc i).dd (hd i)).i i)).cg (fun x => by simp only [e, mul_sub]) ?_, (hss _ ha hb).sub (hss _ hc hd)⟩
  --> ⊢ ∑ i, ((∫ (x : Cf), a i x * b i x) - ∫ (x : Cf), c i x * d i x) = ∑ i, ∑ j, dd (a i) (b j) - ∑ i, ∑ j, dd (c i) (d j)
  rw [sum_comm (f := fun i j => dd (c i) (d j)), ← sum_sub_distrib]; refine sum_congr rfl fun i _ => ?_
  --> i : Fin 28;  x✝ : i ∈ univ
  --> ⊢ (∫ (x : Cf), a i x * b i x) - ∫ (x : Cf), c i x * d i x = ∑ j, dd (a i) (b j) - ∑ x, dd (c x) (d i)
  rw [← sum_sub_distrib, Fintype.sum_eq_single i fun j n => sub_eq_zero.2 (o i j n.symm)]; /-> ⊢ (∫ (x : Cf), a i x * b i x) - ∫ (x : Cf), c i x * d i x = dd (a i) (b i) - dd (c i) (d i) -/ rfl
def E (u v : S) (x : Cf) := ∑ i, Rk u v P.f i x
lemma rk_sl (u v i x y) : Rk u v P.f i (update x i y) = (ip v (P.sl i x) • u) y := by
  rw [rk_up, ip_def, mul_comm]; /-> ⊢ (∫ (y : Space), v y * P.f (update x i y)) * u y = ((∫ (x_1 : Space), v x_1 * (P.sl i x) x_1) • u) y -/ rfl
lemma cmR (a b c d) : P.Ev (fun u => ip (ip b u • a) (ip d u • c) - ip (ip c u • d) (ip a u • b)) fun x => P.E a b x * P.E c d x - P.E d c x * P.E b a x :=
  P.cm (P.ni.rk _ _) (P.ni.rk _ _) (P.ni.rk _ _) (P.ni.rk _ _) (fun _ _ => rk_off P.ni _ _ _ _) fun i x => by simp only [rk_sl, ← ip_def]
lemma nm (f : Cb) (i : Fin 28) : Ni fun x => f (x i) * P.f x := P.ni.mul ((bmC f).comp (measurable_pi_apply i))
lemma cmM (f : Cb) (a b) : P.Ev (fun u => wf f u (ip b u • a) - wf f u (ip a u • b)) fun x => (∑ i, f (x i) * P.f x) * P.E a b x - P.E b a x * ∑ i, f (x i) * P.f x := by
  refine P.cm (P.nm f) (P.ni.rk _ _) (P.ni.rk _ _) (P.nm f) (fun i j n => ?_) fun i x => ?_
  --> i j : Fin 28;  n : i ≠ j
  --> ⊢ dd (fun x => f (x i) * P.f x) (Rk a b P.f j) = dd (Rk b a P.f j) fun x => f (x i) * P.f x
  · rw [← rk_adj (P.nm f i) P.ni]; unfold dd; congr 1; ext x
    --> x : Cf
    --> ⊢ Rk b a (fun x => f (x i) * P.f x) j x * P.f x = Rk b a P.f j x * (fun x => f (x i) * P.f x) x
    simp only [Rk, update_of_ne n, mul_left_comm (a _), integral_const_mul]; /-> ⊢ b (x j) * (f (x i) * ∫ (a_1 : Space), a a_1 * P.f (update x j a_1)) * P.f x = (b (x j) * ∫ (y : Space), a y * P.f (update x j y)) * (f (x i) * P.f x) -/ ring
  --> i : Fin 28;  x : Cf
  --> ⊢ ((wf f) (P.sl i x)) ((ip b) (P.sl i x) • a) - ((wf f) (P.sl i x)) ((ip a) (P.sl i x) • b) = (∫ (y : Space), f (update x i y i) * P.f (update x i y) * Rk a b P.f i (update x i y)) - ∫ (y : Space), Rk b a P.f i (update x i y) * (f (update x i y i) * P.f (update x i y))
  · simp only [rk_sl, wf_def, update_self, sl_ap]; /-> ⊢ (∫ (x_1 : Space), f x_1 * (P.f (update x i x_1) * ((ip b) (P.sl i x) • a) x_1)) - ∫ (x_1 : Space), f x_1 * (P.f (update x i x_1) * ((ip a) (P.sl i x) • b) x_1) = (∫ (y : Space), f y * P.f (update x i y) * ((ip b) (P.sl i x) • a) y) - ∫ (y : Space), ((ip a) (P.sl i x) • b) y * (f y * P.f (update x i y)) -/ congr 2 <;> ext <;> ring
lemma neg (a b) {i j : Fin 28} (n : i ≠ j) (s : i.val < 14 ↔ j.val < 14) : dd (Rk a b P.f i) (Rk a b P.f j) ≤ 0 := by
  have h := P.ni
  --> h : Ni P.f
  have e : Rk b a (Rk a b P.f j) i = fun x => -Rk a a (Rk b b P.f i) j x := by
    ext x
    --> x : Cf  ⊢ Rk b a (Rk a b P.f j) i x = -Rk a a (Rk b b P.f i) j x
    have t (y z) : P.f (update (update x i y) j z) = -P.f (update (update x j y) i z) := by
      rw [← P.p i j n s]; congr 1; funext k; simp only [comp, update_apply, Equiv.swap_apply_def]; /-> k : Fin 28  ⊢ (if k = j then z else if k = i then y else x k) = if (if k = i then j else if k = j then i else k) = i then z else if (if k = i then j else if k = j then i else k) = j then y else x (if k = i then j else if k = j then i else k) -/ grind
    simp only [Rk, update_of_ne n, update_of_ne n.symm, t, mul_neg, integral_neg]; congr 1
    --> ⊢ b (x i) * ∫ (a_1 : Space), a a_1 * (a (x j) * ∫ (a : Space), b a * P.f (update (update x j a_1) i a)) = a (x j) * ∫ (y : Space), a y * (b (x i) * ∫ (y_1 : Space), b y_1 * P.f (update (update x j y) i y_1))
    rw [← integral_const_mul, ← integral_const_mul]; congr 1; ext; /-> x✝ : Space  ⊢ b (x i) * (a x✝ * (a (x j) * ∫ (a : Space), b a * P.f (update (update x j x✝) i a))) = a (x j) * (a x✝ * (b (x i) * ∫ (y : Space), b y * P.f (update (update x j x✝) i y))) -/ ring
  have sq (u F i) : Rk u pW (Rk ((ip pW pW)⁻¹ • pW) u F i) i = Rk u u F i := by
    have : ip pW pW ≠ 0 := by rw [pW, ip_eq one_pos one_pos]; simp only [ov, G.mul, p32]; /-> ⊢ 1 / (π * √π) * (1 / (π * √π)) * rexp (-(1 * 1 / (1 + 1)) * { w := 1 / (π * √π), a := 1, x := 0, y := 0, z := 0 }.d2 { w := 1 / (π * √π), a := 1, x := 0, y := 0, z := 0 }) * (π / (1 + 1) * √(π / (1 + 1))) ≠ 0 -/ positivity
    ext x; rw [Rk]; simp only [rk_up, ← mul_assoc, integral_mul_const, ← ip_def]; /-> x : Cf  ⊢ u (x i) * (ip pW) (((ip pW) pW)⁻¹ • pW) * ∫ (y : Space), u y * F (update x i y) = Rk u u F i x -/ simp [this, Rk]
  have sc (c : ℝ) (u v F i) : Rk (c • u) v F i = fun x => c * Rk u v F i x := by ext; /-> x✝ : Cf  ⊢ Rk (c • u) v F i x✝ = c * Rk u v F i x✝ -/ simp [Rk, mul_assoc]
  have sc' (c : ℝ) (u v) (F : Cf → ℝ) (i) : Rk u v (fun x => c * F x) i = fun x => c * Rk u v F i x := by ext; simp only [Rk, mul_left_comm (v _), integral_const_mul]; /-> x✝ : Cf  ⊢ u (x✝ i) * (c * ∫ (a : Space), v a * F (update x✝ i a)) = c * (u (x✝ i) * ∫ (y : Space), v y * F (update x✝ i y)) -/ ring
  rw [rk_adj h (h.rk ..), e, dd]; simp only [mul_neg, integral_neg, neg_nonpos]
  --> ⊢ 0 ≤ ∫ (a_1 : Cf), P.f a_1 * Rk a a (Rk b b P.f i) j a_1
  change 0 ≤ dd _ _
  --> ⊢ 0 ≤ dd P.f (Rk a a (Rk b b P.f i) j)
  rw [← sq b, rk_comm (h.rk ..) _ _ _ _ n.symm, ← rk_adj h ((h.rk ..).rk ..), ← sq a, ← rk_adj (h.rk ..) ((h.rk ..).rk ..), sc, sc, sc']
  --> ⊢ 0 ≤ dd (Rk pW a (Rk pW b P.f i) j) fun x => ((ip pW) pW)⁻¹ * (fun x => ((ip pW) pW)⁻¹ * Rk pW a (Rk pW b P.f i) j x) x
  refine integral_nonneg fun x => ?_
  --> x : Cf  ⊢ 0 x ≤ Rk pW a (Rk pW b P.f i) j x * (fun x => …) x
  simp only [Pi.zero_apply]; /-> ⊢ 0 ≤ Rk pW a (Rk pW b P.f i) j x * (((ip pW) pW)⁻¹ * (((ip pW) pW)⁻¹ * Rk pW a (Rk pW b P.f i) j x)) -/ linarith [sq_nonneg ((ip pW pW)⁻¹ * Rk pW a (Rk pW b P.f i) j x)]
def sp (σ : Bool) : Finset (Fin 28) := {i | decide (i.val < 14) = σ}
lemma sum_sp (f : Fin 28 → ℝ) : ∑ i, f i = ∑ σ, ∑ i ∈ sp σ, f i := (sum_fiberwise ..).symm
def oc (b : S) (i) := dd P.f (Rk b b P.f i)
lemma hoc (b i) : HI (fun x : Cf => pW (x i) * ip b (P.sl i x)^2) (P.oc b i) :=
  (upd (P.ni.dd (P.ni.rk b b i)).i i).cg (fun x => by simp only [rk_sl]; simp only [← sl_ap, ← ip_def]; simp [sq, ip_comm]) rfl
lemma car (a b σ) : ∃ v, HI (fun x => (∑ i ∈ sp σ, Rk a b P.f i x)^2) v ∧ v ≤ ip a a * ∑ i ∈ sp σ, P.oc b i := by
  simp only [sq]; refine ⟨_, hss _ (P.ni.rk a b) (P.ni.rk a b), ?_⟩
  --> ⊢ ∑ i ∈ sp σ, ∑ j ∈ sp σ, dd (Rk a b P.f i) (Rk a b P.f j) ≤ (ip a) a * ∑ i ∈ sp σ, P.oc b i
  rw [mul_sum]; refine sum_le_sum fun i hi => ?_
  --> i : Fin 28;  hi : i ∈ sp σ  ⊢ ∑ j ∈ sp σ, dd (Rk a b P.f i) (Rk a b P.f j) ≤ (ip a) a * P.oc b i
  rw [← add_sum_erase _ _ hi]
  --> ⊢ dd (Rk a b P.f i) (Rk a b P.f i) + ∑ x ∈ (sp σ).erase i, dd (Rk a b P.f i) (Rk a b P.f x) ≤ (ip a) a * P.oc b i
  refine add_le_of_le_of_nonpos (le_of_eq ?_) (sum_nonpos fun j hj => P.neg _ _ (mem_erase.1 hj).1.symm (by simp [sp] at hi hj; /-> j : Fin 28;  hi : decide (↑i < 14) = σ;  hj : ¬j = i ∧ decide (↑j < 14) = σ  ⊢ ↑i < 14 ↔ ↑j < 14 -/ grind))
  --> ⊢ dd (Rk a b P.f i) (Rk a b P.f i) = (ip a) a * P.oc b i
  rw [← ((P.hoc b i).mul _).e, dd, ← (upd ((P.ni.rk ..).dd (P.ni.rk ..)).i i).e]; congr 1; ext x; simp only [rk_sl, ← ip_def]; simp; /-> x : Cf  ⊢ pW (x i) * ((ip b) (P.sl i x) * ((ip b) (P.sl i x) * (ip a) a)) = (ip a) a * (pW (x i) * (ip b) (P.sl i x) ^ 2) -/ ring
lemma oc_pos (b σ) : 0 ≤ ∑ i ∈ sp σ, P.oc b i := sum_nonneg fun i _ => (P.hoc b i).pos fun _ => mul_nonneg (pw_pos _) (sq_nonneg _)
lemma pauli (b) : P.Dom (fun u => ip b u^2) fun x => 2 * ip b b * (P.f x * P.f x) := by
  refine ⟨_, _, .sum' _ (P.hoc b), P.one.mul _, ?_⟩
  --> ⊢ ∑ i, P.oc b i ≤ 2 * (ip b) b * 1
  have t (σ) : ∑ i ∈ sp σ, P.oc b i ≤ ip b b := by
    obtain ⟨v, h, l⟩ := P.car b b σ
    --> v : ℝ;  h : HI (fun x => (∑ i ∈ sp σ, Rk b b P.f i x) ^ 2) v;  l : v ≤ (ip b) b * ∑ i ∈ sp σ, P.oc b i
    have k : HI _ (∑ i ∈ sp σ, P.oc b i) := HI.sum' (sp σ) fun i => P.ni.dd (P.ni.rk b b i)
    --> k : HI (fun x => ∑ i ∈ sp σ, P.f x * Rk b b P.f i x) (∑ i ∈ sp σ, P.oc b i)
    generalize ∑ i ∈ sp σ, P.oc b i = n at *
    --> n : ℝ;  l : v ≤ (ip b) b * n;  k : HI (fun x => ∑ i ∈ sp σ, P.f x * Rk b b P.f i x) n  ⊢ n ≤ (ip b) b
    have := (k.mul (2*n)).le (h.add (P.one.mul (n^2))) fun x => by rw [← mul_sum]; /-> x : Cf  ⊢ 2 * n * (P.f x * ∑ i ∈ sp σ, Rk b b P.f i x) ≤ (∑ i ∈ sp σ, Rk b b P.f i x) ^ 2 + n ^ 2 * (P.f x * P.f x) -/ linarith [sq_nonneg (n*P.f x - ∑ i ∈ sp σ, Rk b b P.f i x)]
    --> this : 2 * n * n ≤ v + n ^ 2 * 1
    by_contra! c; /-> c : (ip b) b < n  ⊢ False -/ nlinarith [ip_pos b]
  rw [sum_sp, Fintype.sum_bool]; /-> ⊢ ∑ i ∈ sp true, P.oc b i + ∑ i ∈ sp false, P.oc b i ≤ 2 * (ip b) b * 1 -/ linarith [t true, t false]
lemma bb (s : Finset ℕ) (a b : ℕ → S) : P.Dom (fun u => -(2 * ∑ k ∈ s, ip (a k) (a k)) * ∑ k ∈ s, ip (b k) u^2) fun x => -1 * (∑ k ∈ s, P.E (a k) (b k) x)^2 := by
  let T := s ×ˢ (univ : Finset Bool)
  let e (k : ℕ × Bool) (x) := ∑ i ∈ sp k.2, Rk (a k.1) (b k.1) P.f i x
  let n (k : ℕ × Bool) := ∑ i ∈ sp k.2, P.oc (b k.1) i
  let α (k : ℕ × Bool) := ip (a k.1) (a k.1)
  have I (k l) : Integrable fun x => e k x * e l x := by
    simp only [e, sum_mul_sum]; /-> ⊢ Integrable (fun x => ∑ i ∈ sp k.2, ∑ j ∈ sp l.2, Rk (a k.1) (b k.1) P.f i x * Rk (a l.1) (b l.1) P.f j x) volume -/ exact (HI.sum' _ fun i => .sum' _ fun j => (P.ni.rk _ _ i).dd (P.ni.rk _ _ j)).i
  have d (k) : ∫ x, e k x * e k x ≤ α k * n k := by obtain ⟨v, h, l⟩ := P.car (a k.1) (b k.1) k.2; /-> v : ℝ;  h : HI (fun x => (∑ i ∈ sp k.2, Rk (a k.1) (b k.1) P.f i x) ^ 2) v;  l : v ≤ (ip (a k.1)) (a k.1) * ∑ i ∈ sp k.2, P.oc (b k.1) i -/ simpa only [← h.e, sq] using l
  have c (k l) : ∫ x, e k x * e l x ≤ (α k * n l + n k * α l)/2 := by
    have := discrim_le_zero (a := α k * n k) (b := 2 * ∫ x, e k x * e l x) (c := α l * n l) fun t => by
      --> t : ℝ  ⊢ 0 ≤ α k * n k * (t * t) + (2 * ∫ (x : Cf), e k x * e l x) * t + α l * n l
      have := ((((hI (I k k)).mul (t*t)).add ((hI (I k l)).mul (2*t))).add (hI (I l l))).pos fun x => by linarith [sq_nonneg (t*e k x+e l x)]
      --> this : 0 ≤ ((t * t * ∫ (x : Cf), e k x * e k x) + 2 * t * ∫ (x : Cf), e k x * e l x) + ∫ (x : Cf), e l x * e l x
      linarith [d l, mul_le_mul_of_nonneg_left (d k) (sq_nonneg t)]
    --> this : discrim (α k * n k) (2 * ∫ (x : Cf), e k x * e l x) (α l * n l) ≤ 0
    have p : 0 ≤ α k * n l + n k * α l := add_nonneg (mul_nonneg (ip_pos _) (P.oc_pos ..)) (mul_nonneg (P.oc_pos ..) (ip_pos _))
    rw [discrim] at this
    --> this : (2 * ∫ (x : Cf), e k x * e l x) ^ 2 - 4 * (α k * n k) * (α l * n l) ≤ 0
    exact le_of_sq_le_sq (by linarith [sq_nonneg (α k * n l - n k * α l)]) (by linarith)
  refine ⟨_, _, ((HI.sum' s fun k => .sum' univ (P.hoc (b k))).mul (-(2 * ∑ k ∈ s, ip (a k) (a k)))).cg (fun x => ?_) rfl, ((HI.sum' T fun k => .sum' T fun l => hI (I k l)).mul (-1)).cg (fun x => ?_) rfl, ?_⟩
  --> x : Cf
  --> ⊢ -(2 * ∑ k ∈ s, (ip (a k)) (a k)) * ∑ i ∈ s, ∑ i_1, pW (x i_1) * (ip (b i)) (P.sl i_1 x) ^ 2 = ∑ i, pW (x i) * … (P.sl i x)
  · generalize -(2 * ∑ k ∈ s, ip (a k) (a k)) = w; rw [sum_comm]; /-> w : ℝ  ⊢ w * ∑ y, ∑ x_1 ∈ s, pW (x y) * (ip (b x_1)) (P.sl y x) ^ 2 = ∑ i, pW (x i) * (fun u => w * ∑ k ∈ s, (ip (b k)) u ^ 2) (P.sl i x) -/ simp only [mul_sum, mul_left_comm]
  --> x : Cf  ⊢ -1 * ∑ i ∈ T, ∑ i_1 ∈ T, e i x * e i_1 x = -1 * (∑ k ∈ s, P.E (a k) (b k) x) ^ 2
  · rw [← sum_mul_sum, ← sq, sum_product]; /-> ⊢ -1 * (∑ x_1 ∈ s, ∑ y, e (x_1, y) x) ^ 2 = -1 * (∑ k ∈ s, P.E (a k) (b k) x) ^ 2 -/ simp only [E, sum_sp, e]
  --> ⊢ -(2 * ∑ k ∈ s, (ip (a k)) (a k)) * ∑ i ∈ s, ∑ i_1, P.oc (b i) i_1 ≤ -1 * ∑ i ∈ T, ∑ i_1 ∈ T, ∫ (x : Cf), e i x * e i_1 x
  · have := sum_le_sum fun k (_ : k ∈ T) => sum_le_sum fun l (_ : l ∈ T) => c k l
    --> this : ∑ i ∈ T, ∑ i_1 ∈ T, ∫ (x : Cf), e i x * e i_1 x ≤ ∑ i ∈ T, ∑ i_1 ∈ T, (α i * n i_1 + n i * α i_1) / 2
    simp only [← sum_div, sum_add_distrib, ← sum_mul_sum] at this
    --> this : … ≤ ((∑ i ∈ T, α i) * ∑ j ∈ T, n j + (∑ j ∈ T, n j) * ∑ i ∈ T, α i) / 2
    rw [show ∑ k ∈ T, α k = 2 * ∑ k ∈ s, ip (a k) (a k) by simp [T, sum_product, α, mul_sum], show ∑ k ∈ T, n k = ∑ k ∈ s, ∑ i, P.oc (b k) i by simp only [T, sum_product, n, sum_sp]] at this
    --> this : … ≤ ((2 * ∑ k ∈ s, (ip (a k)) (a k)) * ∑ k ∈ s, ∑ i, P.oc (b k) i + (∑ k ∈ s, ∑ i, P.oc (b k) i) * (2 * ∑ k ∈ s, (ip (a k)) (a k))) / 2
    linarith
lemma uncD (f : Cb) (c : ℝ) {e : ℝ} (he : 0 < e) (s : Finset ℕ) (a b : ℕ → S) :
    P.Dom (fun u => unc f e (2*(2+e+1/e) * (∑ k ∈ s, ip (a k) (a k)) * ∑ k ∈ s, ip (b k) u^2) u (∑ k ∈ s, ip (a k) u • b k) (∑ k ∈ s, ip (b k) u • a k))
      fun x => (∑ i, f (x i) - c)^2 * (P.f x * P.f x) := by
  let g : Cb := f - .const _ (c/28)
  have eg (x : Cf) : ∑ i, g (x i) * P.f x = (∑ i, f (x i) - c) * P.f x := by rw [← sum_mul]; congr 1; simp [g]; /-> ⊢ 28 * (c / 28) = c -/ ring
  have wg (u v) : wf g u v = wf f u v - c/28 * ip u v := (((hwf f u v).sub ((hip u v).mul (c/28))).cg (fun x => by simp [g]; ring) rfl).e
  refine (((Dom.sum s fun k _ => (P.cmM g (b k) (a k)).dom 2).add (Dom.sum s fun k _ => Dom.sum s fun l _ => (P.cmR (b k) (a k) (b l) (a l)).dom (-(1+e)))).add ((P.bb s a b).mul (c := 2+e+1/e) (by positivity))).cg (fun u => ?_) ((hss univ (P.nm g) (P.nm g)).cg (fun x => by rw [eg]; ring) rfl).i fun x => ?_
  --> u : S
  --> ⊢ ∑ i ∈ s, 2 * (((wf g) u) ((ip (a i)) u • b i) - ((wf g) u) ((ip (b i)) u • a i)) + ∑ i ∈ s, ∑ i_1 ∈ s, -(1 + e) * ((ip ((ip (a i)) u • b i)) ((ip (a i_1)) u • b i_1) - (ip ((ip (b i_1)) u • a i_1)) ((ip (b i)) u • a i)) + (2 + e + 1 / e) * (-(2 * ∑ k ∈ s, (ip (a k)) (a k)) * ∑ k ∈ s, (ip (b k)) u ^ 2) = …
  · have t (k) : wf g u (ip (a k) u • b k) - wf g u (ip (b k) u • a k) = wf f u (ip (a k) u • b k) - wf f u (ip (b k) u • a k) := by
      simp only [wg, map_smul, smul_eq_mul]; simp only [ip_comm u]; /-> ⊢ (ip (a k)) u * ((wf f) u) (b k) - c / 28 * ((ip (a k)) u * (ip (b k)) u) - ((ip (b k)) u * ((wf f) u) (a k) - c / 28 * ((ip (b k)) u * (ip (a k)) u)) = (ip (a k)) u * ((wf f) u) (b k) - (ip (b k)) u * ((wf f) u) (a k) -/ ring
    simp only [t]; simp only [← mul_sum, sum_sub_distrib, ← LinearMap.sum_apply, ← map_sum, unc]; ring
  --> x : Cf
  --> ⊢ ∑ i ∈ s, 2 * ((∑ i, g (x i) * P.f x) * P.E (b i) (a i) x - P.E (a i) (b i) x * ∑ i, g (x i) * P.f x) + ∑ i ∈ s, ∑ i_1 ∈ s, -(1 + e) * (P.E (b i) (a i) x * P.E (b i_1) (a i_1) x - P.E (a i_1) (b i_1) x * P.E (a i) (b i) x) + (2 + e + 1 / e) * (-1 * (∑ k ∈ s, P.E (a k) (b k) x) ^ 2) ≤ …
  · simp only [eg]; simp only [← mul_sum, ← sum_mul, sum_sub_distrib]
    --> ⊢ 2 * ((∑ i, f (x i) - c) * P.f x * ∑ i ∈ s, P.E (b i) (a i) x - (∑ i ∈ s, P.E (a i) (b i) x) * ((∑ i, f (x i) - c) * P.f x)) + -(1 + e) * ((∑ i ∈ s, P.E (b i) (a i) x) * ∑ i ∈ s, P.E (b i) (a i) x - (∑ i ∈ s, P.E (a i) (b i) x) * ∑ i ∈ s, P.E (a i) (b i) x) + (2 + e + 1 / e) * (-1 * (∑ i ∈ s, P.E (a i) (b i) x) ^ 2) ≤ …
    generalize ∑ k ∈ s, P.E (a k) (b k) x = B; generalize ∑ k ∈ s, P.E (b k) (a k) x = C; generalize ∑ i, f (x i) - c = F
    --> B C F : ℝ
    --> ⊢ 2 * (F * P.f x * C - B * (F * P.f x)) + -(1 + e) * (C * C - B * B) + (2 + e + 1 / e) * (-1 * B ^ 2) ≤ F ^ 2 * (P.f x * P.f x)
    rw [← sub_nonneg]; refine (by positivity : 0 ≤ (F*P.f x - C + B)^2 + (e*C+B)^2/e).trans_eq ?_
    --> ⊢ (F * P.f x - C + B) ^ 2 + (e * C + B) ^ 2 / e = F ^ 2 * (P.f x * P.f x) - (… + (2 + e + 1 / e) * (-1 * B ^ 2))
    field_simp; /-> ⊢ (F * P.f x - C + B) ^ 2 * e + (C * e + B) ^ 2 = F ^ 2 * P.f x ^ 2 * e - (e * (F * P.f x * 2 * (C - B) + -((1 + e) * (C ^ 2 - B ^ 2))) + -(B ^ 2 * (e * (2 + e) + 1))) -/ ring
lemma evK : P.Ev (fun u => kf u u) fun x => ∑ i, ∑ k, fderiv ℝ P.f x (Pi.single i (ee k))^2 := by
  refine P.ev (fun i => integrable_finset_sum _ fun k _ => ?_) fun i x => ?_
  --> i : Fin 28;  k : Fin 3;  x✝ : k ∈ univ
  --> ⊢ Integrable (fun x => (fderiv ℝ P.f x) (Pi.single i (ee k)) ^ 2) volume
  · simp only [sq]
    --> ⊢ Integrable (fun x => (fderiv ℝ P.f x) (Pi.single i (ee k)) * (fderiv ℝ P.f x) (Pi.single i (ee k))) volume
    have c : Continuous fun x => fderiv ℝ P.f x (Pi.single i (ee k)) := (P.d.continuous_fderiv (by simp)).clm_apply continuous_const
    exact (c.mul c).integrable_of_hasCompactSupport (P.c.fderiv_apply ℝ _).mul_left
  --> i : Fin 28;  x : Cf
  --> ⊢ (kf (P.sl i x)) (P.sl i x) = ∫ (y : Space), ∑ k, (fderiv ℝ P.f (update x i y)) (Pi.single i (ee k)) ^ 2
  · have t (k y) : D k (P.sl i x) y = fderiv ℝ P.f (update x i y) (Pi.single i (ee k)) := by
      refine (lined (P.sl i x).differentiableAt (ee k)).unique ?_
      --> ⊢ HasDerivAt (fun t => (P.sl i x) (y + t • ee k)) ((fderiv ℝ P.f (update x i y)) (Pi.single i (ee k))) 0
      have e (t : ℝ) : update x i (y + t • ee k) = update x i y + t • (Pi.single i (ee k) : Cf) := by funext j; /-> j : Fin 28  ⊢ update x i (y + t • ee k) j = (update x i y + t • Pi.single i (ee k)) j -/ by_cases h : j = i <;> simp [h]
      simp only [sl_ap, e]; /-> ⊢ HasDerivAt (fun t => P.f (update x i y + t • Pi.single i (ee k))) … 0 -/ exact lined (P.d.differentiable (by simp) _) _
    rw [kf_def, ← (HI.sum' univ fun k => hip _ _).e]; /-> ⊢ ∫ (x_1 : Space), ∑ i_1, ((D i_1) (P.sl i x)) x_1 * ((D i_1) (P.sl i x)) x_1 = … -/ simp only [t, sq]
lemma evW (f : Cb) : P.Ev (fun u => wf f u u) fun x => ∑ i, f (x i) * P.f x * P.f x :=
  P.ev (fun i => ((P.nm f i).dd P.ni).i) fun i x => by simp only [wf_def, sl_ap, update_self, mul_assoc]
end St
lemma prod_sing (u : Fin 28 → S) (i : Fin 28) {c : Cf → Space} (m : Measurable c) (e : ∀ x y, c (update x i y) = c x) : Integrable fun x : Cf => (∏ k, u k (x k)) / ‖x i - c x‖ := by
  have a : Integrable fun z : Fin 27 → Space => ∏ k, u (i.succAbove k) (z k) := Integrable.fintype_prod fun k => (u _).integrable
  have b := sing2 (f := u i) (u i).integrable (Sb _) a (c := fun z => c (Fin.insertNth (α := fun _ => Space) i 0 z)) (m.comp (Continuous.measurable (by fun_prop)))
  --> b : Integrable (fun p => (∏ k, (u (i.succAbove k)) (p.1 k)) * ((u i) p.2 / ‖p.2 - c (i.insertNth 0 p.1)‖)) volume
  have d := (volume_preserving_piFinSuccAbove (fun _ : Fin 28 => Space) i).integrable_comp_of_integrable b.swap
  --> d : Integrable (((fun p => (∏ k, (u (i.succAbove k)) (p.1 k)) * ((u i) p.2 / ‖p.2 - c (i.insertNth 0 p.1)‖)) ∘ Prod.swap) ∘ ⇑(MeasurableEquiv.piFinSuccAbove (fun x => Space) i)) volume
  refine d.congr (.of_forall fun x => ?_)
  --> x : Fin (27 + 1) → Space
  --> ⊢ (((fun p => (∏ k, (u (i.succAbove k)) (p.1 k)) * ((u i) p.2 / ‖p.2 - c (i.insertNth 0 p.1)‖)) ∘ Prod.swap) ∘ ⇑(MeasurableEquiv.piFinSuccAbove (fun x => Space) i)) x = … x
  show (∏ k, u (i.succAbove k) (x (i.succAbove k))) * (u i (x i) / ‖x i - c (Fin.insertNth (α := fun _ => Space) i 0 (Fin.removeNth i x))‖) = (∏ k, u k (x k)) / _
  --> ⊢ (∏ k, (u (i.succAbove k)) (x (i.succAbove k))) * ((u i) (x i) / ‖x i - c (i.insertNth 0 (i.removeNth x))‖) = (∏ k, (u k) (x k)) / ‖x i - c x‖
  rw [Fin.insertNth_removeNth, e, Fin.prod_univ_succAbove _ i]; /-> ⊢ … * ((u i) (x i) / ‖x i - c x‖) = ((u i) (x i) * ∏ i_1, (u (i.succAbove i_1)) (x (i.succAbove i_1))) / ‖x i - c x‖ -/ ring
lemma St.sg (P : St) (i : Fin 28) {c : Cf → Space} (m : Measurable c) (e : ∀ x y, c (update x i y) = c x) : Integrable fun x : Cf => P.f x * P.f x / ‖x i - c x‖ := by
  let g := gS 1 one_pos 0
  have p (x : Cf) : ∏ k, g (x k) ≠ 0 := (prod_pos fun _ _ => exp_pos _).ne'
  have k : Continuous fun x : Cf => P.f x * (P.f x / ∏ k, g (x k)) := P.d.continuous.mul (P.d.continuous.div (by fun_prop) p)
  obtain ⟨C, h⟩ := k.bounded_above_of_compact_support P.c.mul_right
  --> C : ℝ;  h : ∀ (x : Cf), ‖P.f x * (P.f x / ∏ k, g (x k))‖ ≤ C
  exact ((prod_sing (fun _ => g) i m e).bdd_mul k.aestronglyMeasurable (.of_forall h)).congr (.of_forall fun x => by have := p x; /-> x : Cf;  this : ∏ k, g (x k) ≠ 0  ⊢ (fun x => P.f x * (P.f x / ∏ k, g (x k)) * ((∏ k, g (x k)) / ‖x i - c x‖)) x = … x -/ field_simp)
lemma St.evN (P : St) (c) : P.Ev (fun u => nu c (sm u u)) fun x => ∑ i, P.f x * P.f x / ‖x i - c‖ :=
  P.ev (fun i => P.sg i measurable_const fun _ _ => rfl) fun i x => by simp only [update_self]; /-> ⊢ (nu c) (sm (P.sl i x) (P.sl i x)) = ∫ (y : Space), P.f (update x i y) * P.f (update x i y) / ‖y - c‖ -/ rfl

end Z
namespace Z
open MeasureTheory Finset Real
open G Function Filter
lemma cutoff {V F : Cf → ℝ} {b n v : ℝ} {t : Fin 28 → Fin 3 → ℝ} (d : ContDiff ℝ (⊤ : ℕ∞) F) (p : Pauli 14 F) (n0 : 0 < n)
    (hn : HI (fun x => F x^2) n) (hv : HI (fun x => V x * F x^2) v) (ht : ∀ i k, HI (fun x => fderiv ℝ F x (Pi.single i (ee k))^2) (t i k))
    (h : ∀ P : St, b ≤ ∫ x, (kinetic (fun _ => 1) P.f x + V x * P.f x^2)) : b ≤ (∑ i, ∑ k, 1/2 * t i k + v)/n := by
  obtain ⟨c, c1, c2, c0, cs⟩ : ∃ c : Cf → ℝ, ContDiff ℝ (⊤ : ℕ∞) c ∧ HasCompactSupport c ∧ c 0 = 1 ∧ ∀ (x : Cf) (σ : Equiv.Perm (Fin 28)), c (x ∘ σ) = c x := by
    let B : ContDiffBump (0 : Space) := ⟨1, 2, one_pos, one_lt_two⟩
    refine ⟨fun x => ∏ i, B (x i), contDiff_prod fun i _ => B.contDiff.comp (contDiff_apply ℝ Space i), .intro (isCompact_univ_pi fun _ => B.hasCompactSupport) fun x h => ?_, prod_eq_one fun _ _ => B.one_of_mem_closedBall (x := 0) (by simp [B]), fun x σ => Equiv.prod_comp σ fun i => B (x i)⟩
    --> x : Cf;  h : x ∉ Set.univ.pi fun x => tsupport ↑B  ⊢ ∏ i, ↑B (x i) = 0
    obtain ⟨i, h⟩ := not_forall.1 (mt Set.mem_univ_pi.2 h)
    --> i : Fin 28;  h : x i ∉ tsupport ↑B
    exact prod_eq_zero (mem_univ i) (image_eq_zero_of_notMem_tsupport h)
  have cc := c1.continuous; have cd := c1.continuous_fderiv (by simp); have fc := d.continuous; have fd := d.continuous_fderiv (by simp)
  --> cc : Continuous c;  cd : Continuous (fderiv ℝ c);  fc : Continuous F;  fd : Continuous (fderiv ℝ F)
  obtain ⟨C, hC⟩ := cc.bounded_above_of_compact_support c2
  --> C : ℝ;  hC : ∀ (x : Cf), ‖c x‖ ≤ C
  have sb {x C : ℝ} (h : ‖x‖ ≤ C) : x^2 ≤ C^2 := sq_le_sq' (abs_le.1 h).1 (abs_le.1 h).2
  have dom {f : ℝ → Cf → ℝ} {g : Cf → ℝ} (i : Integrable g) (m : ∀ s, AEStronglyMeasurable (f s)) (b : ∀ s x, ‖f s x‖ ≤ g x) (c : ∀ x, Continuous (f · x)) : ∃ a : ℝ → ℝ, Continuous a ∧ ∀ s, HI (f s) (a s) :=
    ⟨_, continuous_of_dominated m (fun s => .of_forall (b s)) i (.of_forall c), fun s => hI (i.mono' (m s) (.of_forall (b s)))⟩
  have A {f : Cf → ℝ} (i : Integrable f) : ∃ a : ℝ → ℝ, Continuous a ∧ ∀ s : ℝ, HI (fun x => c (s • x)^2 * f x) (a s) := by
    refine dom (g := fun x => C^2 * ‖f x‖) (i.norm.const_mul _) (fun s => ?_) (fun s x => ?_) (fun x => ?_)
    --> s : ℝ  ⊢ AEStronglyMeasurable (fun x => c (s • x) ^ 2 * f x) volume
    · have k : Continuous fun x : Cf => c (s • x)^2 := by fun_prop
      exact AEStronglyMeasurable.fun_mul k.aestronglyMeasurable i.aestronglyMeasurable
    --> s : ℝ;  x : Cf  ⊢ ‖c (s • x) ^ 2 * f x‖ ≤ C ^ 2 * ‖f x‖
    · rw [norm_mul, norm_of_nonneg (sq_nonneg _)]; /-> ⊢ c (s • x) ^ 2 * ‖f x‖ ≤ C ^ 2 * ‖f x‖ -/ exact mul_le_mul_of_nonneg_right (sb (hC (s • x))) (norm_nonneg _)
    --> x : Cf  ⊢ Continuous fun x_1 => c (x_1 • x) ^ 2 * f x
    · fun_prop
  obtain ⟨N, Nc, hN⟩ := A hn.i; obtain ⟨W, Wc, hW⟩ := A hv.i
  --> N : ℝ → ℝ;  Nc : Continuous N;  hN : ∀ (s : ℝ), HI (fun x => c (s • x) ^ 2 * F x ^ 2) (N s)
  --> W : ℝ → ℝ;  Wc : Continuous W;  hW : ∀ (s : ℝ), HI (fun x => c (s • x) ^ 2 * (V x * F x ^ 2)) (W s)
  have B (i k) : ∃ a : ℝ → ℝ, Continuous a ∧ ∀ s, HI (fun x => (sin s * fderiv ℝ c (sin s • x) (Pi.single i (ee k)) * F x + c (sin s • x) * fderiv ℝ F x (Pi.single i (ee k)))^2) (a s) := by
    have I := (ht i k).i
    --> I : Integrable (fun x => (fderiv ℝ F x) (Pi.single i (ee k)) ^ 2) volume
    generalize (Pi.single i (ee k) : Cf) = w at *
    --> w : Fin 28 → Space;  I : Integrable (fun x => (fderiv ℝ F x) w ^ 2) volume
    --> ⊢ ∃ a, Continuous a ∧ ∀ (s : ℝ), HI (fun x => (sin s * (fderiv ℝ c (sin s • x)) w * F x + c (sin s • x) * (fderiv ℝ F x) w) ^ 2) (a s)
    obtain ⟨K, hK⟩ := (show Continuous fun x => fderiv ℝ c x w from cd.clm_apply continuous_const).bounded_above_of_compact_support (c2.fderiv_apply ℝ w)
    --> K : ℝ;  hK : ∀ (x : Cf), ‖(fderiv ℝ c x) w‖ ≤ K
    refine dom (g := fun x => 2*(K^2*F x^2 + C^2*fderiv ℝ F x w^2)) (((hn.i.const_mul _).add (I.const_mul _)).const_mul 2) (fun s => Continuous.aestronglyMeasurable (by fun_prop)) (fun s x => ?_) (by fun_prop)
    --> s : ℝ;  x : Cf  ⊢ ‖…‖ ≤ 2 * (K ^ 2 * F x ^ 2 + C ^ 2 * (fderiv ℝ F x) w ^ 2)
    rw [norm_of_nonneg (sq_nonneg _)]
    --> ⊢ (sin s * (fderiv ℝ c (sin s • x)) w * F x + c (sin s • x) * (fderiv ℝ F x) w) ^ 2 ≤ 2 * (K ^ 2 * F x ^ 2 + C ^ 2 * (fderiv ℝ F x) w ^ 2)
    have t {s a f c d : ℝ} (o : s^2 ≤ 1) (p : a^2 ≤ K^2) (q : c^2 ≤ C^2) : (s*a*f+c*d)^2 ≤ 2*(K^2*f^2+C^2*d^2) := by
      refine add_sq_le.trans ?_; simp only [mul_pow]; /-> ⊢ 2 * (s ^ 2 * a ^ 2 * f ^ 2 + c ^ 2 * d ^ 2) ≤ 2 * (K ^ 2 * f ^ 2 + C ^ 2 * d ^ 2) -/ grw [o, p, q, one_mul]
    have p := hK (sin s • x); have q := hC (sin s • x); have p := sb p; have q := sb q
    --> p✝ : ‖(fderiv ℝ c (sin s • x)) w‖ ≤ K;  q✝ : ‖c (sin s • x)‖ ≤ C
    --> p : (fderiv ℝ c (sin s • x)) w ^ 2 ≤ K ^ 2;  q : c (sin s • x) ^ 2 ≤ C ^ 2
    exact t (sin_sq_le_one s) p q
  choose T Tc hT using B
  --> T : Fin 28 → Fin 3 → ℝ → ℝ;  Tc : ∀ (i : Fin 28) (k : Fin 3), Continuous (T i k)
  --> hT : ∀ (i : Fin 28) (k : Fin 3) (s : ℝ), HI (fun x => (sin s * (fderiv ℝ c (sin s • x)) (Pi.single i (ee k)) * F x + c (sin s • x) * (fderiv ℝ F x) (Pi.single i (ee k))) ^ 2) (T i k s)
  have N0 : N 0 = n := by simpa [c0, hn.e] using (hN 0).e.symm
  have W0 : W 0 = v := by simpa [c0, hv.e] using (hW 0).e.symm
  have T0 (i k) : T i k 0 = t i k := by simpa [c0, (ht i k).e] using (hT i k 0).e.symm
  have L : ContinuousAt (fun s => (∑ i, ∑ k, 1/2 * T i k s + W (sin s))/N (sin s)) 0 := ContinuousAt.div (Continuous.continuousAt (by fun_prop)) (by fun_prop) (by simp [N0, n0.ne'])
  have L := L.tendsto.mono_left (nhdsWithin_le_nhds (s := Set.Ioi 0))
  --> L : Tendsto … (nhdsWithin 0 (Set.Ioi 0)) (nhds ((∑ i, ∑ k, 1 / 2 * T i k 0 + W (sin 0)) / N (sin 0)))
  simp only [sin_zero, N0, W0, T0] at L
  --> L : Tendsto … (nhdsWithin 0 (Set.Ioi 0)) (nhds ((∑ x, ∑ x_1, 1 / 2 * t x x_1 + v) / n))
  refine ge_of_tendsto L ?_
  --> ⊢ ∀ᶠ (c : ℝ) in nhdsWithin 0 (Set.Ioi 0), b ≤ (∑ i, ∑ k, 1 / 2 * T i k c + W (sin c)) / N (sin c)
  filter_upwards [Ioo_mem_nhdsGT pi_pos, (((Nc.comp continuous_sin).tendsto' 0 n (by simp [N0])).eventually (lt_mem_nhds n0)).filter_mono nhdsWithin_le_nhds] with s hs (Np : 0 < N (sin s))
  --> s : ℝ;  hs : s ∈ Set.Ioo 0 π;  Np : 0 < N (sin s)
  --> ⊢ b ≤ (∑ i, ∑ k, 1 / 2 * T i k s + W (sin s)) / N (sin s)
  obtain ⟨a, ha⟩ : ∃ a : ℝ, a^2 = (N (sin s))⁻¹ := ⟨_, sq_sqrt (by positivity)⟩
  let P : St := ⟨fun x => a * (c (sin s • x) * F x), by fun_prop, (c2.comp_smul (sin_pos_of_mem_Ioo hs).ne').mul_right.mul_left,
    fun i j n e x => by beta_reduce; rw [p i j n e, ← cs (sin s • x) (Equiv.swap i j)]; simp only [mul_neg]; /-> n0 : 0 < n✝;  hn : HI (fun x => F x ^ 2) n✝;  N0 : N 0 = n✝;  L : Tendsto … (nhdsWithin 0 (Set.Ioi 0)) (nhds ((∑ x, ∑ x_1, 1 / 2 * t x x_1 + v) / n✝));  i j : Fin 28;  n : i ≠ j;  e : ↑i < 14 ↔ ↑j < 14;  x : Fin 28 → Space  ⊢ -(a * (c (sin s • x ∘ ⇑(Equiv.swap i j)) * F x)) = -(a * (c ((sin s • x) ∘ ⇑(Equiv.swap i j)) * F x)) -/ rfl,
    (((hN (sin s)).mul (a^2)).cg (fun x => by ring) (by rw [ha]; field_simp)).e⟩
  have e (x w) : fderiv ℝ P.f x w = a * (sin s * fderiv ℝ c (sin s • x) w * F x + c (sin s • x) * fderiv ℝ F x w) := by
    have : HasFDerivAt P.f _ x := (((c1.differentiable (by simp) _).hasFDerivAt.comp x ((hasFDerivAt_id x).const_smul (sin s))).mul (d.differentiable (by simp) x).hasFDerivAt).const_mul a
    --> this : HasFDerivAt P.f (a • ((c ∘ (sin s • id)) x • fderiv ℝ F x + F x • fderiv ℝ c ((sin s • id) x) ∘SL (sin s • ContinuousLinearMap.id ℝ Cf))) x
    rw [this.fderiv]; simp; /-> ⊢ a * (c (sin s • x) * (fderiv ℝ F x) w) + a * (F x * (sin s * (fderiv ℝ c (sin s • x)) w)) = … -/ ring
  refine (h P).trans_eq ((((HI.sum' univ fun i => .sum' univ fun k => (hT i k s).mul (1/2)).add (hW (sin s))).mul (a^2)).cg (fun x => ?_) (by rw [ha]; ring)).e
  --> x : Cf
  --> ⊢ a ^ 2 * (∑ i, ∑ i_1, 1 / 2 * (sin s * (fderiv ℝ c (sin s • x)) (Pi.single i (ee i_1)) * F x + c (sin s • x) * (fderiv ℝ F x) (Pi.single i (ee i_1))) ^ 2 + c (sin s • x) ^ 2 * (V x * F x ^ 2)) = kinetic (fun x => 1) P.f x + V x * P.f x ^ 2
  rw [mul_add]; congr 1
  --> ⊢ a ^ 2 * … = kinetic (fun x => 1) P.f x
  · simp only [kinetic, e, mul_sum, ee]; /-> ⊢ ∑ x_1, ∑ i, a ^ 2 * (1 / 2 * (sin s * (fderiv ℝ c (sin s • x)) (Pi.single x_1 (EuclideanSpace.single i 1)) * F x + c (sin s • x) * (fderiv ℝ F x) (Pi.single x_1 (EuclideanSpace.single i 1))) ^ 2) = ∑ x_1, ∑ x_2, (a * (sin s * (fderiv ℝ c (sin s • x)) (Pi.single x_1 (EuclideanSpace.single x_2 1)) * F x + c (sin s • x) * (fderiv ℝ F x) (Pi.single x_1 (EuclideanSpace.single x_2 1)))) ^ 2 / (2 * 1) -/ exact sum_congr rfl fun i _ => sum_congr rfl fun k _ => by ring
  --> ⊢ a ^ 2 * (c (sin s • x) ^ 2 * (V x * F x ^ 2)) = V x * P.f x ^ 2
  · simp only [P]; /-> ⊢ a ^ 2 * (c (sin s • x) ^ 2 * (V x * F x ^ 2)) = V x * (a * (c (sin s • x) * F x)) ^ 2 -/ ring
lemma hprod (u : Fin 28 → Space → ℝ) (h : ∀ k, Integrable (u k)) : HI (fun x : Cf => ∏ k, u k (x k)) (∏ k, ∫ y, u k y) := ⟨.fintype_prod h, integral_fintype_prod_eq_prod u⟩
lemma prod_up (u : Fin 28 → S) (x : Cf) (i y) : ∏ k, u k (update x i y k) = u i y * ∏ k ∈ univ.erase i, u k (x k) := by
  rw [← mul_prod_erase _ _ (mem_univ i), update_self]; congr 1; /-> ⊢ ∏ x_1 ∈ univ.erase i, (u x_1) (update x i y x_1) = ∏ k ∈ univ.erase i, (u k) (x k) -/ exact prod_congr rfl fun k h => by rw [update_of_ne (mem_erase.1 h).1]
lemma prod2 (u : Fin 28 → S) {i j : Fin 28} (n : j ≠ i) (c : Space → Space) (m : Measurable c) :
    HI (fun x : Cf => (∏ k, u k (x k))/‖x i - c (x j)‖) ((∫ x, u j x * ∫ y, u i y/‖y-c x‖) * ∏ k ∈ (univ.erase i).erase j, ∫ y, u k y) := by
  have I := prod_sing u i (c := fun x => c (x j)) (by fun_prop) fun x y => by simp [n]
  --> I : Integrable (fun x => (∏ k, (u k) (x k)) / ‖x i - c (x j)‖) volume
  have s (f : Fin 28 → ℝ) := (mul_prod_erase (univ.erase i) f (a := j) (by simp [n])).symm
  --> s : ∀ (f : Fin 28 → ℝ), ∏ x ∈ univ.erase i, f x = f j * ∏ x ∈ (univ.erase i).erase j, f x
  let w (k : Fin 28) (x : Space) := if k = i then pW x else if k = j then u j x * ∫ y, u i y/‖y-c x‖ else u k x
  have ew : ∀ k ∈ (univ.erase i).erase j, ∀ x, w k x = u k x := by intro k h x; simp at h; /-> k : Fin 28;  x : Space;  h : ¬k = j ∧ ¬k = i -/ simp [w, h]
  refine ⟨I, ?_⟩
  --> ⊢ ∫ (x : Cf), … = … * …
  rw [← (upd I i).e]; refine Eq.trans ?_ ((integral_fintype_prod_volume_eq_prod w).trans ?_)
  --> ⊢ ∫ (x : Cf), pW (x i) * ∫ (y : Space), (∏ k, (u k) (update x i y k)) / ‖update x i y i - c (update x i y j)‖ = ∫ (x : Fin 28 → Space), ∏ i, w i (x i)
  · congr 1; ext x; simp only [prod_up, update_self, update_of_ne n, mul_div_right_comm, integral_mul_const]
    --> x : Cf
    --> ⊢ pW (x i) * ((∫ (a : Space), (u i) a / ‖a - c (x j)‖) * ∏ k ∈ univ.erase i, (u k) (x k)) = ∏ i, w i (x i)
    rw [← mul_prod_erase univ _ (mem_univ i), s, s, prod_congr rfl fun k h => ew k h (x k)]; simp only [w, if_neg n, if_true]; /-> ⊢ pW (x i) * (… * ((u j) (x j) * ∏ x_1 ∈ (univ.erase i).erase j, (u x_1) (x x_1))) = pW (x i) * (((u j) (x j) * ∫ (y : Space), (u i) y / ‖y - c (x j)‖) * ∏ x_1 ∈ (univ.erase i).erase j, (u x_1) (x x_1)) -/ ring
  --> ⊢ ∏ i, ∫ (x : Space), w i x = …
  · rw [← mul_prod_erase univ _ (mem_univ i), s, prod_congr rfl fun k h => integral_congr_ae (.of_forall (ew k h))]; /-> ⊢ (∫ (x : Space), w i x) * ((∫ (x : Space), w j x) * ∏ k ∈ (univ.erase i).erase j, ∫ (a : Space), (u k) a ∂volume) = … -/ simp only [w, if_neg n, if_true, pw_int, one_mul]
abbrev Pm := Equiv.Perm (Fin 28)
lemma exGP : ∃ s : Finset Pm, ∀ σ, σ ∈ s ↔ ∀ i, (σ i).val < 14 ↔ i.val < 14 := (Set.toFinite {σ : Pm | ∀ i, (σ i).val < 14 ↔ i.val < 14}).exists_finset
def GP := exGP.choose
lemma mGP {σ} : σ ∈ GP ↔ ∀ i, (σ i).val < 14 ↔ i.val < 14 := exGP.choose_spec σ
def sg (σ : Pm) : ℝ := (Equiv.Perm.sign σ : ℤ)
lemma sg_sq (σ) : sg σ * sg σ = 1 := by unfold sg; norm_cast; /-> ⊢ ↑(Equiv.Perm.sign σ * Equiv.Perm.sign σ) = 1 -/ simp
lemma sg_sw (σ) {i j} (n : i ≠ j) : sg (σ * Equiv.swap i j) = -sg σ := by simp [sg, n]
lemma GP_sw {σ} (h : σ ∈ GP) (i j) : σ * Equiv.swap i j ∈ GP ↔ (i.val < 14 ↔ j.val < 14) := by
  simp only [mGP, Equiv.Perm.mul_apply, mGP.1 h]
  --> ⊢ (∀ (i_1 : Fin 28), ↑((Equiv.swap i j) i_1) < 14 ↔ ↑i_1 < 14) ↔ (↑i < 14 ↔ ↑j < 14)
  exact ⟨fun h => by simpa using h j, fun h k => by rw [Equiv.swap_apply_def]; /-> h : ↑i < 14 ↔ ↑j < 14;  k : Fin 28  ⊢ ↑(if k = i then j else if k = j then i else k) < 14 ↔ ↑k < 14 -/ grind⟩
def Sl (u : Pm → Fin 28 → S) (x : Cf) := ∑ σ ∈ GP, sg σ * ∏ k, u σ k (x k)
lemma hSl (u : Pm → Fin 28 → S) {r : Cf → ℝ} {v : Pm → Pm → ℝ} (h : ∀ σ τ, HI (fun x : Cf => (∏ k, sm (u σ k) (u τ k) (x k)) / r x) (v σ τ)) :
    HI (fun x => Sl u x^2 / r x) (∑ σ ∈ GP, ∑ τ ∈ GP, sg σ * sg τ * v σ τ) :=
  (HI.sum' GP fun σ => .sum' GP fun τ => (h σ τ).mul _).cg (fun x => by
    --> ⊢ ∑ i ∈ GP, ∑ i_1 ∈ GP, sg i * sg i_1 * ((∏ k, (sm (u i k) (u i_1 k)) (x k)) / r x) = Sl u x ^ 2 / r x
    simp only [Sl, sq, sum_mul_sum, sum_div, sm_apply, prod_mul_distrib]; exact sum_congr rfl fun _ _ => sum_congr rfl fun _ _ => by ring) rfl
lemma int_sm (u v) : ∫ x, sm u v x = ip u v := (ip_def ..).symm
def Pot (Zc : ℕ → ℝ) (R : ℕ → Space) (E : ℝ) (x : Cf) := ∑ i, (∑ j ∈ Iio i, 1/‖x i - x j‖ - ∑ A ∈ range 6, Zc A/‖x i - R A‖) + E
lemma tri (f : Fin 28 → Fin 28 → ℝ) (s : ∀ i j, f i j = f j i) : ∑ i, ∑ j, f i j = 2 * ∑ i, ∑ j ∈ Iio i, f i j + ∑ i, f i i := …  -- left out, as it's much like another proof
lemma slater (u : Fin 28 → S) (o : ∀ i j : Fin 28, (i.val < 14 ↔ j.val < 14) → ip (u i) (u j) = if i = j then 1 else 0) (Zc R E) {b : ℝ}
    (h : ∀ P : St, b ≤ ∫ x, (kinetic (fun _ => 1) P.f x + Pot Zc R E x * P.f x^2)) :
    b ≤ ∑ i, (kf (u i) (u i)/2 - ∑ A ∈ range 6, Zc A * nu (R A) (sm (u i) (u i))) + (∑ i, ∑ j, (eri (sm (u i) (u i)) (sm (u j) (u j)) - if (i.val < 14 ↔ j.val < 14) then eri (sm (u i) (u j)) (sm (u j) (u i)) else 0))/2 + E := by
  let U (σ : Pm) (k) := u (σ k)
  let J (i j : Fin 28) := eri (sm (u i) (u i)) (sm (u j) (u j)) - if (i.val < 14 ↔ j.val < 14) then eri (sm (u i) (u j)) (sm (u j) (u i)) else 0
  have O {σ τ} (a : σ ∈ GP) (b : τ ∈ GP) (s : Finset (Fin 28)) : ∏ k ∈ s, ip (U σ k) (U τ k) = if ∀ k ∈ s, σ k = τ k then 1 else 0 := by
    rw [prod_congr rfl fun k _ => o _ _ ((mGP.1 a k).trans (mGP.1 b k).symm), prod_boole]; /-> ⊢ (if ∀ i ∈ s, σ i = τ i then 1 else 0) = if ∀ k ∈ s, σ k = τ k then 1 else 0 -/ congr
  have O1 (i) (v : Pm → Pm → ℝ) : ∑ σ ∈ GP, ∑ τ ∈ GP, sg σ * sg τ * (v σ τ * ∏ k ∈ univ.erase i, ip (U σ k) (U τ k)) = ∑ σ ∈ GP, v σ σ := by
    refine sum_congr rfl fun σ a => ?_
    --> σ : Pm;  a : σ ∈ GP
    --> ⊢ ∑ τ ∈ GP, sg σ * sg τ * (v σ τ * ∏ k ∈ univ.erase i, (ip (U σ k)) (U τ k)) = v σ σ
    rw [sum_eq_single_of_mem σ a, O a a]; /-> ⊢ sg σ * sg σ * (v σ σ * if ∀ k ∈ univ.erase i, σ k = σ k then 1 else 0) = v σ σ -/ simp [sg_sq]
    --> ⊢ ∀ b ∈ GP, b ≠ σ → sg σ * sg b * (v σ b * ∏ k ∈ univ.erase i, (ip (U σ k)) (U b k)) = 0
    intro τ b n; rw [O a b, if_neg]; /-> h : ∀ (P : St), b✝ ≤ ∫ (x : Fin 28 → Space), kinetic (fun x => 1) P.f x + Pot Zc R E x * P.f x ^ 2;  τ : Pm;  b : τ ∈ GP;  n : τ ≠ σ  ⊢ sg σ * sg τ * (v σ τ * 0) = 0 -/ simp
    --> h : ∀ (P : St), b✝ ≤ ∫ (x : Fin 28 → Space), kinetic (fun x => 1) P.f x + Pot Zc R E x * P.f x ^ 2
    --> τ : Pm;  b : τ ∈ GP;  n : τ ≠ σ  ⊢ ¬∀ k ∈ univ.erase i, σ k = τ k
    intro h; simp at h; refine n (Equiv.ext fun k => ?_)
    --> h : ∀ (k : Fin 28), ¬k = i → σ k = τ k;  k : Fin 28  ⊢ τ k = σ k
    obtain ⟨l, e⟩ := σ.surjective (τ i); have := @Equiv.injective _ _ τ l i; /-> l : Fin 28;  e : σ l = τ i;  this : τ l = τ i → l = i -/ grind
  have B1 (i) (L : S → S) : HI (fun x => Sl (fun σ => update (U σ) i (L (U σ i))) x^2) (∑ σ ∈ GP, ip (L (u (σ i))) (L (u (σ i)))) := by
    refine (hSl _ (r := fun _ => 1) fun σ τ => ?_).cg (fun x => div_one _) (O1 i fun σ τ => ip (L (u (σ i))) (L (u (τ i))))
    --> σ τ : Pm
    --> ⊢ HI (fun x => (∏ k, (sm (update (U σ) i (L (U σ i)) k) (update (U τ) i (L (U τ i)) k)) (x k)) / 1) ((ip (L (u (σ i)))) (L (u (τ i))) * ∏ k ∈ univ.erase i, (ip (U σ k)) (U τ k))
    refine (hprod (fun k => sm _ _) fun k => SchwartzMap.integrable _).cg (fun x => (div_one _).symm) ?_
    --> ⊢ ∏ k, ∫ (y : Space), … y = (ip (L (u (σ i)))) (L (u (τ i))) * …
    simp only [int_sm]; rw [← mul_prod_erase univ _ (mem_univ i), update_self, update_self]; congr 1
    --> ⊢ ∏ x ∈ univ.erase i, (ip (update (U σ) i (L (U σ i)) x)) (update (U τ) i (L (U τ i)) x) = …
    exact prod_congr rfl fun k h => by simp only [update_of_ne (mem_erase.1 h).1]
  have N := B1 0 id
  --> N : HI (fun x => Sl (fun σ => update (U σ) 0 (id (U σ 0))) x ^ 2) (∑ σ ∈ GP, (ip (id (u (σ 0)))) (id (u (σ 0))))
  simp only [id, update_eq_self, o _ _ Iff.rfl, if_true, sum_const, nsmul_one] at N
  --> N : HI (fun x => Sl (fun σ => U σ) x ^ 2) ↑(#GP)
  have BN (i c) : HI (fun x => Sl U x^2/‖x i - c‖) (∑ σ ∈ GP, nu c (sm (u (σ i)) (u (σ i)))) := by
    obtain ⟨j, n⟩ := exists_ne i
    --> j : Fin 28;  n : j ≠ i
    refine (hSl U fun σ τ => ?_).cg (fun x => rfl) (O1 i fun σ τ => nu c (sm (u (σ i)) (u (τ i))))
    --> σ τ : Pm
    --> ⊢ HI (fun x => (∏ k, (sm (U σ k) (U τ k)) (x k)) / ‖x i - c‖) ((nu c) (sm (u (σ i)) (u (τ i))) * ∏ k ∈ univ.erase i, (ip (U σ k)) (U τ k))
    refine (prod2 _ n (fun _ => c) measurable_const).cg (fun x => rfl) ?_
    --> ⊢ (∫ (x : Space), (sm (U σ j) (U τ j)) x * ∫ (y : Space), (sm (U σ i) (U τ i)) y / ‖y - c‖) * ∏ k ∈ (univ.erase i).erase j, ∫ (y : Space), (sm (U σ k) (U τ k)) y = (nu c) (sm (u (σ i)) (u (τ i))) * …
    rw [← mul_prod_erase (univ.erase i) _ (a := j) (by simp [n])]; simp only [integral_mul_const, int_sm, (hnu _ _).e, U]; /-> ⊢ (ip (u (σ j))) (u (τ j)) * (nu c) (sm (u (σ i)) (u (τ i))) * ∏ x ∈ (univ.erase i).erase j, (ip (u (σ x))) (u (τ x)) = (nu c) (sm (u (σ i)) (u (τ i))) * ((ip (u (σ j))) (u (τ j)) * ∏ x ∈ (univ.erase i).erase j, (ip (u (σ x))) (u (τ x))) -/ ring
  have BE (i j) (n : j ≠ i) : HI (fun x => Sl U x^2/‖x i - x j‖) (∑ σ ∈ GP, J (σ i) (σ j)) := by
    refine (hSl U fun σ τ => prod2 _ n (fun x => x) measurable_id).cg (fun x => rfl) (sum_congr rfl fun σ a => ?_)
    --> σ : Pm;  a : σ ∈ GP
    --> ⊢ ∑ τ ∈ GP, sg σ * sg τ * ((∫ (x : Space), (sm (U σ j) (U τ j)) x * ∫ (y : Space), (sm (U σ i) (U τ i)) y / ‖y - x‖) * ∏ k ∈ (univ.erase i).erase j, ∫ (y : Space), (sm (U σ k) (U τ k)) y) = J (σ i) (σ j)
    simp only [← eri_def, int_sm]
    --> ⊢ ∑ x ∈ GP, sg σ * sg x * ((eri (sm (U σ i) (U x i))) (sm (U σ j) (U x j)) * ∏ x_1 ∈ (univ.erase i).erase j, (ip (U σ x_1)) (U x x_1)) = J (σ i) (σ j)
    have ne : σ * Equiv.swap i j ≠ σ := by simp [n.symm]
    rw [sum_congr rfl (g := fun τ => (if τ = σ then eri (sm (U σ i) (U σ i)) (sm (U σ j) (U σ j)) else 0) - if τ = σ * Equiv.swap i j then eri (sm (U σ i) (U σ j)) (sm (U σ j) (U σ i)) else 0)]
    --> ⊢ ∑ τ ∈ GP, ((if τ = σ then (eri (sm (U σ i) (U σ i))) (sm (U σ j) (U σ j)) else 0) - if τ = σ * Equiv.swap i j then (eri (sm (U σ i) (U σ j))) (sm (U σ j) (U σ i)) else 0) = J (σ i) (σ j)
    · simp only [sum_sub_distrib, sum_ite_eq', a, if_true, GP_sw a, J, mGP.1 a, U]
    --> ⊢ ∀ x ∈ GP, … = (if x = σ then (eri (sm (U σ i) (U σ i))) (sm (U σ j) (U σ j)) else 0) - if x = σ * Equiv.swap i j then (eri (sm (U σ i) (U σ j))) (sm (U σ j) (U σ i)) else 0
    intro τ b; rw [O a b]
    --> h : ∀ (P : St), b✝ ≤ ∫ (x : Fin 28 → Space), kinetic (fun x => 1) P.f x + Pot Zc R E x * P.f x ^ 2
    --> τ : Pm;  b : τ ∈ GP
    --> ⊢ sg σ * sg τ * ((eri (sm (U σ i) (U τ i))) (sm (U σ j) (U τ j)) * if ∀ k ∈ (univ.erase i).erase j, σ k = τ k then 1 else 0) = (if τ = σ then … else 0) - if τ = σ * Equiv.swap i j then … else 0
    by_cases e : τ = σ; /-> e : τ = σ -/ simp [e, sg_sq, n.symm]
    --> e : ¬τ = σ
    by_cases f : τ = σ * Equiv.swap i j
    --> f : τ = σ * Equiv.swap i j
    · rw [if_neg e, if_pos f, if_pos]; /-> ⊢ sg σ * sg τ * (… * 1) = 0 - … -/ simp [f, sg_sw σ n.symm, sg_sq, U]
      --> ⊢ ∀ k ∈ (univ.erase i).erase j, σ k = τ k
      intro k h; simp at h; /-> k : Fin 28;  h : ¬k = j ∧ ¬k = i -/ simp [f, Equiv.swap_apply_def, h]
    --> f : ¬τ = σ * Equiv.swap i j
    rw [if_neg e, if_neg f, if_neg]; /-> ⊢ sg σ * sg τ * ((eri (sm (U σ i) (U τ i))) (sm (U σ j) (U τ j)) * 0) = 0 - 0 -/ simp
    --> ⊢ ¬∀ k ∈ (univ.erase i).erase j, σ k = τ k
    intro h; simp at h
    --> h : ∀ (k : Fin 28), ¬k = j → ¬k = i → σ k = τ k  ⊢ False
    have t (k) (hk : k = i ∨ k = j) : τ k = σ i ∨ τ k = σ j := by
      obtain ⟨l, e⟩ := σ.surjective (τ k); have := @Equiv.injective _ _ τ l k; clear * - e this h hk; /-> l : Fin 28;  e : σ l = τ k;  this : τ l = τ k → l = k -/ grind
    have q := τ.injective.ne n
    --> q : τ j ≠ τ i
    have t1 := t i (.inl rfl); have t2 := t j (.inr rfl)
    --> t1 : τ i = σ i ∨ τ i = σ j;  t2 : τ j = σ i ∨ τ j = σ j
    rcases t1 with t1 | t1
    --> t1 : τ i = σ i
    · exact e (Equiv.ext fun k => by clear * - t1 t2 q h; /-> k : Fin 28  ⊢ τ k = σ k -/ grind)
    --> t1 : τ i = σ j
    · exact f (Equiv.ext fun k => by rw [Equiv.Perm.mul_apply, Equiv.swap_apply_def]; clear * - t1 t2 q h; /-> k : Fin 28  ⊢ τ k = σ (if k = i then j else if k = j then i else k) -/ grind)
  have d : ContDiff ℝ (⊤ : ℕ∞) (Sl U) := ContDiff.sum fun σ _ => contDiff_const.mul (contDiff_prod fun k _ => ((U σ k).smooth ⊤).comp (contDiff_apply ℝ Space k))
  have dS (i k x) : fderiv ℝ (Sl U) x (Pi.single i (ee k)) = Sl (fun σ => update (U σ) i (D k (U σ i))) x := by
    refine (lined (d.differentiable (by simp) x) _).unique ?_
    --> ⊢ HasDerivAt (fun t => Sl U (x + t • Pi.single i (ee k))) (Sl (fun σ => update (U σ) i ((D k) (U σ i))) x) 0
    have e (t : ℝ) : x + t • (Pi.single i (ee k) : Cf) = update x i (x i + t • ee k) := by funext j; /-> j : Fin 28  ⊢ (x + t • Pi.single i (ee k)) j = update x i (x i + t • ee k) j -/ by_cases h : j = i <;> simp [h]
    simp only [e, Sl, prod_up]
    --> ⊢ HasDerivAt (fun t => ∑ x_1 ∈ GP, sg x_1 * ((U x_1 i) (x i + t • ee k) * ∏ k ∈ univ.erase i, (U x_1 k) (x k))) (∑ x_1 ∈ GP, sg x_1 * ∏ x_2, (update (U x_1) i ((D k) (U x_1 i)) x_2) (x x_2)) 0
    refine HasDerivAt.fun_sum fun σ _ => .const_mul _ (((lined (U σ i).differentiableAt (ee k)).mul_const _).congr_deriv ?_)
    --> σ : Pm;  x✝ : σ ∈ GP
    --> ⊢ (fderiv ℝ (⇑(U σ i)) (x i)) (ee k) * ∏ k ∈ univ.erase i, (U σ k) (x k) = ∏ x_1, (update (U σ) i ((D k) (U σ i)) x_1) (x x_1)
    rw [← mul_prod_erase univ _ (mem_univ i), update_self, D_apply]; congr 1
    --> ⊢ ∏ k ∈ univ.erase i, (U σ k) (x k) = ∏ x_1 ∈ univ.erase i, (update (U σ) i ((D k) (U σ i)) x_1) (x x_1)
    exact prod_congr rfl fun k h => by simp only [update_of_ne (mem_erase.1 h).1]
  have p : Pauli 14 (Sl U) := fun i j n s x => by
    --> i j : Fin 28;  n : i ≠ j;  s : ↑i < 14 ↔ ↑j < 14;  x : Fin 28 → Space
    --> ⊢ Sl U (x ∘ ⇑(Equiv.swap i j)) = -Sl U x
    simp only [Sl, ← sum_neg_distrib]
    --> ⊢ ∑ σ ∈ GP, sg σ * ∏ k, (U σ k) ((x ∘ ⇑(Equiv.swap i j)) k) = ∑ x_1 ∈ GP, -(sg x_1 * ∏ k, (U x_1 k) (x k))
    refine sum_nbij' (· * Equiv.swap i j) (· * Equiv.swap i j) (fun σ a => (GP_sw a i j).2 s) (fun σ a => (GP_sw a i j).2 s) (by simp) (by simp) fun σ _ => ?_
    --> σ : Pm;  x✝ : σ ∈ GP  ⊢ … = -(sg (σ * Equiv.swap i j) * ∏ k, (U (σ * Equiv.swap i j) k) (x k))
    rw [sg_sw σ n, ← Equiv.prod_comp (Equiv.swap i j)]; /-> ⊢ sg σ * ∏ i_1, (U σ ((Equiv.swap i j) i_1)) ((x ∘ ⇑(Equiv.swap i j)) ((Equiv.swap i j) i_1)) = -(-sg σ * …) -/ simp [U]
  have c0 : (0:ℝ) < #GP := Nat.cast_pos.2 (card_pos.2 ⟨1, mGP.2 (by simp)⟩)
  have V := (HI.sum' univ fun i => (HI.sum (Iio i) fun j hj => BE i j (mem_Iio.1 hj).ne).sub (HI.sum' (range 6) fun A => (BN i (R A)).mul (Zc A))).add (N.mul E)
  --> V : HI (fun x => ∑ i, (∑ i_1 < i, Sl U x ^ 2 / ‖x i - x i_1‖ - ∑ i_1 ∈ range 6, Zc i_1 * (Sl U x ^ 2 / ‖x i - R i_1‖)) + E * Sl (fun σ => U σ) x ^ 2) (∑ i, (∑ i_1 < i, ∑ σ ∈ GP, J (σ i) (σ i_1) - ∑ i_1 ∈ range 6, Zc i_1 * ∑ σ ∈ GP, (nu (R i_1)) (sm (u (σ i)) (u (σ i)))) + E * ↑(#GP))
  refine (cutoff d p c0 N (V.cg (fun x => ?_) rfl) (fun i k => (B1 i (D k)).cg (fun x => by rw [dS]) rfl) h).trans_eq ?_
  --> x : Cf
  --> ⊢ ∑ i, (∑ i_1 < i, Sl U x ^ 2 / ‖x i - x i_1‖ - ∑ i_1 ∈ range 6, Zc i_1 * (Sl U x ^ 2 / ‖x i - R i_1‖)) + E * Sl (fun σ => U σ) x ^ 2 = Pot Zc R E x * Sl U x ^ 2
  · simp only [Pot, add_mul, sum_mul, sub_mul, div_mul_eq_mul_div, one_mul, mul_div_assoc]
  --> ⊢ (∑ i, ∑ k, 1 / 2 * ∑ σ ∈ GP, (ip ((D k) (u (σ i)))) ((D k) (u (σ i))) + (∑ i, (∑ i_1 < i, ∑ σ ∈ GP, J (σ i) (σ i_1) - ∑ i_1 ∈ range 6, Zc i_1 * ∑ σ ∈ GP, (nu (R i_1)) (sm (u (σ i)) (u (σ i)))) + E * ↑(#GP))) / ↑(#GP) = …
  rw [div_eq_iff c0.ne', mul_comm _ (#GP : ℝ), mul_comm _ (#GP : ℝ), ← nsmul_eq_mul, ← nsmul_eq_mul, ← sum_const, ← sum_const]
  --> ⊢ … + (… + ∑ _x ∈ GP, E) = ∑ _x ∈ GP, (… + E)
  conv_lhs => simp only [mul_sum, sum_comm (t := GP), ← sum_sub_distrib (s := GP), ← sum_add_distrib (s := GP)]
  --> ⊢ ∑ x ∈ GP, (∑ x_1, ∑ x_2, 1 / 2 * (ip ((D x_2) (u (x x_1)))) ((D x_2) (u (x x_1))) + (∑ x_1, (∑ x_2 < x_1, J (x x_1) (x x_2) - ∑ x_2 ∈ range 6, Zc x_2 * (nu (R x_2)) (sm (u (x x_1)) (u (x x_1)))) + E)) = …
  refine sum_congr rfl fun σ _ => ?_
  --> σ : Pm;  x✝ : σ ∈ GP
  --> ⊢ ∑ x, ∑ x_1, 1 / 2 * (ip ((D x_1) (u (σ x)))) ((D x_1) (u (σ x))) + (∑ x, (∑ x_1 < x, J (σ x) (σ x_1) - ∑ x_1 ∈ range 6, Zc x_1 * (nu (R x_1)) (sm (u (σ x)) (u (σ x)))) + E) = … + E
  have ec (a b : S) : eri a b = eri b a := by
    simp only [eri, LinearMap.mk₂_apply]; rw [Measure.volume_eq_prod, ← integral_prod_swap]; congr 1; ext p; simp only [Prod.swap]; rw [norm_sub_rev]; /-> p : Space × Space  ⊢ b p.2 * (a p.1 / ‖p.2 - p.1‖) = a p.1 * (b p.2 / ‖p.2 - p.1‖) -/ ring
  have T := tri (fun i j => J (σ i) (σ j)) fun i j => by simp only [J]; rw [ec, ec (sm (u (σ i)) (u (σ j)))]; /-> i j : Fin 28  ⊢ ((eri (sm (u (σ j)) (u (σ j)))) (sm (u (σ i)) (u (σ i))) - if ↑(σ i) < 14 ↔ ↑(σ j) < 14 then (eri (sm (u (σ j)) (u (σ i)))) (sm (u (σ i)) (u (σ j))) else 0) = (eri (sm (u (σ j)) (u (σ j)))) (sm (u (σ i)) (u (σ i))) - if ↑(σ j) < 14 ↔ ↑(σ i) < 14 then (eri (sm (u (σ j)) (u (σ i)))) (sm (u (σ i)) (u (σ j))) else 0 -/ simp only [Iff.comm]
  --> T : ∑ i, ∑ j, J (σ i) (σ j) = 2 * ∑ i, ∑ j < i, J (σ i) (σ j) + ∑ i, J (σ i) (σ i)
  rw [sum_eq_zero (f := fun i => J (σ i) (σ i)) (by simp [J]), Equiv.sum_comp σ fun i => ∑ j, J i (σ j)] at T
  --> T : ∑ i, ∑ j, J i (σ j) = 2 * ∑ i, ∑ j < i, J (σ i) (σ j) + 0
  simp only [fun i => Equiv.sum_comp σ (J i)] at T
  --> T : ∑ x, ∑ i, J x i = 2 * ∑ i, ∑ j < i, J (σ i) (σ j) + 0
  change _ = _ + (∑ i, ∑ j, J i j)/2 + E
  --> ⊢ … = … + (∑ i, ∑ j, J i j) / 2 + E
  rw [T, ← Equiv.sum_comp σ fun i => kf (u i) (u i)/2 - _]; simp only [sum_sub_distrib, kf_def, ← mul_sum, ← sum_div]; /-> ⊢ 1 / 2 * ∑ i, ∑ i_1, (ip ((D i_1) (u (σ i)))) ((D i_1) (u (σ i))) + (∑ x, ∑ x_1 < x, J (σ x) (σ x_1) - ∑ x, … + E) = (∑ i, ∑ k, (ip ((D k) (u (σ i)))) ((D k) (u (σ i)))) / 2 - ∑ x, ∑ A ∈ range 6, Zc A * (nu (R A)) (sm (u (σ x)) (u (σ x))) + (2 * ∑ x, ∑ x_1 < x, J (σ x) (σ x_1) + 0) / 2 + E -/ ring

end Z
namespace Z
open MeasureTheory Finset Real
open G Numerics
lemma scg {ι : Type} {s : Finset ι} {f g : ι → ℝ} (h : ∀ i, f i = g i) : ∑ i ∈ s, f i = ∑ i ∈ s, g i := sum_congr rfl fun i _ => h i
macro "sx" : tactic => `(tactic| repeat' (with_reducible refine scg fun _ => ?_))
def mG (f : ℕ → ℝ) : G := ⟨f 0, f 1, f 2, f 3, f 4⟩
def R (A : ℕ) : Space := (mG (RR A)).c
lemma AT_f (w a A x) : (mG (AT w a A)).f x = w * exp (-a*‖x-R A‖^2) := rfl
lemma dis_eq (A B) : dis A B = ‖R A - R B‖ := by
  show √(G.d2 (mG (RR A)) (mG (RR B))) = _; rw [d2_eq, sqrt_sq (norm_nonneg _)]; /-> ⊢ ‖(mG (RR A)).c - (mG (RR B)).c‖ = ‖R A - R B‖ -/ rfl
lemma F0_eq (x) : F0 x = B0 x := by
  unfold F0; split_ifs with h
  --> h : x > 1234e-6  ⊢ √cpi / 2 * erf √x / √x = B0 x
  · have p : 0 < x := by linarith
    have := intervalIntegral.mul_integral_comp_mul_left (a := 0) (b := 1) (f := fun t : ℝ => exp (-t^2)) (c := √x)
    --> this : √x * ∫ (x_1 : ℝ) in 0..1, rexp (-(√x * x_1) ^ 2) = ∫ (x : ℝ) in √x * 0..√x * 1, rexp (-x ^ 2)
    simp only [mul_zero, mul_one, mul_pow, sq_sqrt p.le] at this
    --> this : √x * ∫ (x_1 : ℝ) in 0..1, rexp (-(x * x_1 ^ 2)) = ∫ (x : ℝ) in 0..√x, rexp (-x ^ 2)
    simp only [Numerics.erf, cpi, ← this, B0, neg_mul]; /-> ⊢ √π / 2 * (2 / √π * (√x * ∫ (x_1 : ℝ) in 0..1, rexp (-(x * x_1 ^ 2)))) / √x = ∫ (t : ℝ) in 0..1, rexp (-(x * t ^ 2)) -/ field_simp
  --> h : ¬x > 1234e-6  ⊢ boys 0 x = B0 x
  · simp [boys, B0]
lemma F1_eq (x i) : |B0 x - F1 x i| ≤ 1e-18 := by
  simp only [F1]; split_ifs with h
  swap; /-> h : ¬|BX i - x| ≤ 33e-3  ⊢ |B0 x - F0 x| ≤ 1e-18 -/ norm_num [F0_eq]
  --> h : |BX i - x| ≤ 33e-3
  --> ⊢ |B0 x - (BT i 0 + (BX i - x) * (BT i 1 + (BX i - x) * (BT i 2 + (BX i - x) * (BT i 3 + (BX i - x) * (BT i 4 + (BX i - x) * (BT i 5 + (BX i - x) * (BT i 6 + (BX i - x) * (BT i 7 + (BX i - x) * BT i 8))))))))| ≤ 1e-18
  set d := BX i - x
  --> ⊢ |B0 x - (BT i 0 + d * (BT i 1 + d * (BT i 2 + d * (BT i 3 + d * (BT i 4 + d * (BT i 5 + d * (BT i 6 + d * (BT i 7 + d * BT i 8))))))))| ≤ 1e-18
  have e : (∑ k ∈ range 9, d^k/k.factorial * boys k (BX i)) = ∫ t in (0:ℝ)..1, exp (-BX i*t^2) * ∑ k ∈ range 9, (d*t^2)^k/k.factorial := by
    simp only [mul_sum, boys, ← intervalIntegral.integral_const_mul]; rw [intervalIntegral.integral_finset_sum fun _ _ => Continuous.intervalIntegrable (by fun_prop) _ _]
    --> ⊢ ∑ k ∈ range 9, ∫ (x : ℝ) in 0..1, d ^ k / ↑k.factorial * (x ^ (2 * k) * rexp (-BX i * x ^ 2)) = ∑ i_1 ∈ range 9, ∫ (x : ℝ) in 0..1, rexp (-BX i * x ^ 2) * ((d * x ^ 2) ^ i_1 / ↑i_1.factorial)
    sx; congr 1; ext; /-> ⊢ d ^ x✝¹ / ↑x✝¹.factorial * (x✝ ^ (2 * x✝¹) * rexp (-BX i * x✝ ^ 2)) = rexp (-BX i * x✝ ^ 2) * ((d * x✝ ^ 2) ^ x✝¹ / ↑x✝¹.factorial) -/ ring
  suffices |B0 x - ∑ k ∈ range 9, d^k/k.factorial * boys k (BX i)| ≤ 1e-18 by
    --> this : |B0 x - ∑ k ∈ range 9, d ^ k / ↑k.factorial * boys k (BX i)| ≤ 1e-18
    refine le_of_eq_of_le ?_ this; congr 2; simp only [sum_range_succ, sum_range_zero, BT, BX]; ring
  rw [e, B0, ← intervalIntegral.integral_sub (Continuous.intervalIntegrable (by fun_prop) _ _) (Continuous.intervalIntegrable (by fun_prop) _ _), ← norm_eq_abs]
  --> ⊢ ‖∫ (x_1 : ℝ) in 0..1, rexp (-x * x_1 ^ 2) - rexp (-BX i * x_1 ^ 2) * ∑ k ∈ range 9, (d * x_1 ^ 2) ^ k / ↑k.factorial‖ ≤ 1e-18
  refine (intervalIntegral.norm_integral_le_of_norm_le_const (C := 1e-18) fun t ht => ?_).trans (by simp)
  --> t : ℝ;  ht : t ∈ Set.uIoc 0 1
  --> ⊢ ‖rexp (-x * t ^ 2) - rexp (-BX i * t ^ 2) * ∑ k ∈ range 9, (d * t ^ 2) ^ k / ↑k.factorial‖ ≤ 1e-18
  rw [Set.uIoc_of_le zero_le_one] at ht
  --> ht : t ∈ Set.Ioc 0 1
  have b : |d*t^2| ≤ 0.033 := by rw [abs_mul, abs_sq]; /-> ⊢ |d| * t ^ 2 ≤ 33e-3 -/ exact (mul_le_of_le_one_right (abs_nonneg _) (pow_le_one₀ ht.1.le ht.2)).trans h
  have o : exp (-BX i*t^2) ≤ 1 := by simp [BX]; /-> ⊢ 0 ≤ ↑i / 16 * t ^ 2 -/ positivity
  rw [show -x*t^2 = -BX i*t^2 + d*t^2 by simp only [d]; ring, exp_add, ← mul_sub, norm_eq_abs, abs_mul, abs_exp]
  --> ⊢ rexp (-BX i * t ^ 2) * |rexp (d * t ^ 2) - ∑ k ∈ range 9, (d * t ^ 2) ^ k / ↑k.factorial| ≤ 1e-18
  grw [o, Real.exp_bound (b.trans (by norm_num)) (by norm_num), b]; /-> ⊢ 1 * (33e-3 ^ 9 * (↑(Nat.succ 9) / (↑(Nat.factorial 9) * ↑9))) ≤ 1e-18 -/ norm_num [Nat.factorial]
def Low (s h : ℝ) (P : ℕ → ℝ) (f : ℝ → ℝ) := ∀ t, 0 ≤ t → P 5 ≤ f (s+t) ∧ (t ≤ h → P 0 + P 1*t + P 2*t^2 + P 3*t^3 + P 4*t^4 ≤ f (s+t))
section
variable {s h : ℝ} {P Q : ℕ → ℝ} {f g : ℝ → ℝ}
lemma Low.add (a : Low s h P f) (b : Low s h Q g) : Low s h (fun n => P n + Q n) fun x => f x + g x :=
  fun t p => ⟨add_le_add (a t p).1 (b t p).1, fun l => by linarith [(a t p).2 l, (b t p).2 l]⟩
lemma Low.ite (c : Prop) [Decidable c] (a : Low s h P f) : Low s h (fun n => if c then P n else 0) fun x => if c then f x else 0 := by
  by_cases h : c; simpa only [h, if_true] using a; /-> a : Low s h✝ P f;  h : ¬c  ⊢ Low s h✝ (fun n => if c then P n else 0) fun x => if c then f x else 0 -/ simp [h, Low]
lemma Low.sum (m : ℕ) {P : ℕ → ℕ → ℝ} {f : ℕ → ℝ → ℝ} (a : ∀ i, Low s h (P i) (f i)) : Low s h (fun n => ∑ i ∈ range m, P i n) fun x => ∑ i ∈ range m, f i x := by
  induction m with
  --> ⊢ Low s h (fun n => ∑ i ∈ range 0, P i n) fun x => ∑ i ∈ range 0, f i x
  | zero => simp [Low]
  --> ih : Low s h (fun n => ∑ i ∈ range m, P i n) fun x => ∑ i ∈ range m, f i x
  --> ⊢ Low s h (fun n => ∑ i ∈ range (m + 1), P i n) fun x => ∑ i ∈ range (m + 1), f i x
  | succ m ih => simp only [sum_range_succ]; /-> ⊢ Low s h (fun n => ∑ i ∈ range m, P i n + P m n) fun x => ∑ i ∈ range m, f i x + f m x -/ exact ih.add (a m)
lemma low (c : ℝ) {a : ℝ} (p : 0 ≤ a) : Low s h (tc c a s h) fun x => c * exp (-a*x) := fun t q => by
  --> ⊢ tc c a s h 5 ≤ (fun x => c * rexp (-a * x)) (s + t) ∧ (t ≤ h → tc c a s h 0 + tc c a s h 1 * t + tc c a s h 2 * t ^ 2 + tc c a s h 3 * t ^ 3 + tc c a s h 4 * t ^ 4 ≤ (fun x => c * rexp (-a * x)) (s + t))
  have E := exp_pos (-a*s)
  --> E : 0 < rexp (-a * s)
  have pq := mul_nonneg p q
  --> pq : 0 ≤ a * t
  have cr : min c 0 * exp (-a*s) ≤ c * exp (-a*(s+t)) :=
    (mul_le_mul_of_nonpos_left (exp_le_exp.2 (by linarith)) (min_le_right ..)).trans (mul_le_mul_of_nonneg_right (min_le_left c 0) (exp_pos _).le)
  refine ⟨?_, fun l => ?_⟩
  --> ⊢ tc c a s h 5 ≤ (fun x => c * rexp (-a * x)) (s + t)
  · simp only [tc, if_true]; split_ifs with e; simp [e]; /-> e : ¬a = 0  ⊢ min c 0 * rexp (-a * s) ≤ c * rexp (-a * (s + t)) -/ exact cr
  --> l : t ≤ h
  --> ⊢ tc c a s h 0 + tc c a s h 1 * t + tc c a s h 2 * t ^ 2 + tc c a s h 3 * t ^ 3 + tc c a s h 4 * t ^ 4 ≤ (fun x => c * rexp (-a * x)) (s + t)
  by_cases e : a*h ≤ 1
  swap; /-> e : ¬a * h ≤ 1 -/ simpa [tc, e] using cr
  --> e : a * h ≤ 1
  have b : |-a*t| ≤ a*h := by rw [neg_mul, abs_neg, abs_of_nonneg pq]; /-> ⊢ a * t ≤ a * h -/ gcongr
  have k := Real.exp_bound (b.trans e) (n := 5) (by simp)
  --> k : |rexp (-a * t) - ∑ m ∈ range 5, (-a * t) ^ m / ↑m.factorial| ≤ |-a * t| ^ 5 * (↑(Nat.succ 5) / (↑(Nat.factorial 5) * ↑5))
  grw [b] at k
  --> k : … ≤ (a * h) ^ 5 * …
  have := mul_le_mul_of_nonneg_left k (abs_nonneg c)
  --> this : |c| * |rexp (-a * t) - ∑ m ∈ range 5, (-a * t) ^ m / ↑m.factorial| ≤ |c| * ((a * h) ^ 5 * (↑(Nat.succ 5) / (↑(Nat.factorial 5) * ↑5)))
  rw [← abs_mul] at this
  --> this : |c * (rexp (-a * t) - …)| ≤ …
  have := mul_le_mul_of_nonneg_left (abs_le.1 this).1 E.le
  --> this : rexp (-a * s) * -(|c| * …) ≤ rexp (-a * s) * (c * (rexp (-a * t) - ∑ m ∈ range 5, (-a * t) ^ m / ↑m.factorial))
  simp only [mul_add, exp_add, tc, e]; generalize exp (-a*s) = w at this ⊢; norm_num [sum_range_succ, Nat.factorial] at this ⊢; /-> w : ℝ;  this : -(w * (|c| * ((a * h) ^ 5 * (1 / 100)))) ≤ w * (c * (rexp (-(a * t)) - (1 + -(a * t) + (a * t) ^ 2 / 2 + (-(a * t)) ^ 3 / 6 + (a * t) ^ 4 / 24)))  ⊢ c * w - |c| * w * (a * h) ^ 5 / 100 + -(c * w * a * t) + c * w * a ^ 2 / 2 * t ^ 2 + c * w * (-a) ^ 3 / 6 * t ^ 3 + c * w * a ^ 4 / 24 * t ^ 4 ≤ c * (w * rexp (-(a * t))) -/ linarith
lemma Low.sum' (m : ℕ) {P : ℕ → ℕ → ℝ} {f : ℕ → ℝ → ℝ} (a : ∀ i < m, Low s h (P i) (f i)) : Low s h (fun n => ∑ i ∈ range m, P i n) fun x => ∑ i ∈ range m, f i x := by
  induction m with
  --> a : ∀ i < 0, Low s h (P i) (f i)
  --> ⊢ Low s h (fun n => ∑ i ∈ range 0, P i n) fun x => ∑ i ∈ range 0, f i x
  | zero => simp [Low]
  --> ih : (∀ i < m, Low s h (P i) (f i)) → Low s h (fun n => ∑ i ∈ range m, P i n) fun x => ∑ i ∈ range m, f i x
  --> a : ∀ i < m + 1, Low s h (P i) (f i)
  --> ⊢ Low s h (fun n => ∑ i ∈ range (m + 1), P i n) fun x => ∑ i ∈ range (m + 1), f i x
  | succ m ih => simp only [sum_range_succ]; exact (ih fun i h => a i (by omega)).add (a m (by omega))
end
lemma radial {P : ℝ → ℝ → ℕ → ℝ} {f : ℝ → ℝ} {z e : ℝ} {g : ℕ → ℝ} {n : ℕ} (L : ∀ s h, Low s h (P s h) f)
    (H : 0 ≤ e ∧ g 0 = 0 ∧ 0 < g n ∧ 0 ≤ P (g n) 0 5 + min z 0/√(g n) ∧ ∀ i < n, 0 ≤ g i ∧ 0 ≤ (fun p : ℕ → ℝ => cell z e (g i) (g (i+1)-g i) (p 0) (p 1) (p 2) (p 3) (p 4)) (P (g i) (g (i+1)-g i)))
    {r : ℝ} (hr : 0 < r) : 0 ≤ f (r^2) + z/r + e/r^2 := by
  obtain ⟨he, g0, gp, tl, H⟩ := H
  --> he : 0 ≤ e;  g0 : g 0 = 0;  gp : 0 < g n;  tl : 0 ≤ P (g n) 0 5 + min z 0 / √(g n)
  --> H : ∀ i < n, 0 ≤ g i ∧ 0 ≤ (fun p => cell z e (g i) (g (i + 1) - g i) (p 0) (p 1) (p 2) (p 3) (p 4)) (P (g i) (g (i + 1) - g i))
  by_cases! c : g n ≤ r^2
  --> c : g n ≤ r ^ 2
  · have := (L (g n) 0 (r^2-g n) (by linarith)).1
    --> this : P (g n) 0 5 ≤ f (g n + (r ^ 2 - g n))
    rw [add_sub_cancel] at this
    --> this : P (g n) 0 5 ≤ f (r ^ 2)
    have a : -min z 0/r ≤ -min z 0/√(g n) := div_le_div_of_nonneg_left (by simp) (by positivity) (sqrt_le_iff.2 ⟨hr.le, c⟩)
    have : min z 0/r ≤ z/r := by gcongr; /-> ⊢ min z 0 ≤ z -/ simp
    have : 0 ≤ e/r^2 := by positivity
    simp only [neg_div] at a; /-> a : -(min z 0 / r) ≤ -(min z 0 / √(g n)) -/ linarith
  --> c : r ^ 2 < g n
  obtain ⟨i, hi, a, b⟩ : ∃ i < n, g i ≤ r^2 ∧ r^2 < g (i+1) := by
    clear gp tl H; induction n with
    --> c : r ^ 2 < g 0  ⊢ ∃ i < 0, g i ≤ r ^ 2 ∧ r ^ 2 < g (i + 1)
    | zero => nlinarith
    --> ih : r ^ 2 < g n → ∃ i < n, g i ≤ r ^ 2 ∧ r ^ 2 < g (i + 1);  c : r ^ 2 < g (n + 1)
    --> ⊢ ∃ i < n + 1, g i ≤ r ^ 2 ∧ r ^ 2 < g (i + 1)
    | succ n ih => by_cases! d : r^2 < g n; obtain ⟨i, a, b⟩ := ih d; /-> d : r ^ 2 < g n;  i : ℕ;  a : i < n;  b : g i ≤ r ^ 2 ∧ r ^ 2 < g (i + 1) -/ exacts [⟨i, by omega, b⟩, ⟨n, by omega, d, c⟩]
  obtain ⟨s0, k⟩ := H i hi
  --> s0 : 0 ≤ g i
  --> k : 0 ≤ (fun p => cell z e (g i) (g (i + 1) - g i) (p 0) (p 1) (p 2) (p 3) (p 4)) (P (g i) (g (i + 1) - g i))
  have t0 : 0 ≤ r^2-g i := by linarith
  have th : r^2-g i ≤ g (i+1)-g i := by linarith
  have l := (L (g i) _ _ t0).2 th
  --> l : P (g i) (g (i + 1) - g i) 0 + P (g i) (g (i + 1) - g i) 1 * (r ^ 2 - g i) + P (g i) (g (i + 1) - g i) 2 * (r ^ 2 - g i) ^ 2 + P (g i) (g (i + 1) - g i) 3 * (r ^ 2 - g i) ^ 3 + P (g i) (g (i + 1) - g i) 4 * (r ^ 2 - g i) ^ 4 ≤ f (g i + (r ^ 2 - g i))
  rw [add_sub_cancel] at l
  --> l : P (g i) (g (i + 1) - g i) 0 + P (g i) (g (i + 1) - g i) 1 * (r ^ 2 - g i) + P (g i) (g (i + 1) - g i) 2 * (r ^ 2 - g i) ^ 2 + P (g i) (g (i + 1) - g i) 3 * (r ^ 2 - g i) ^ 3 + P (g i) (g (i + 1) - g i) 4 * (r ^ 2 - g i) ^ 4 ≤ f (r ^ 2)
  generalize g (i+1)-g i = h at k l th; generalize g i = s at k l th t0 s0
  --> h s : ℝ;  k : 0 ≤ (fun p => cell z e s h (p 0) (p 1) (p 2) (p 3) (p 4)) (P s h)
  --> l : P s h 0 + P s h 1 * (r ^ 2 - s) + P s h 2 * (r ^ 2 - s) ^ 2 + P s h 3 * (r ^ 2 - s) ^ 3 + P s h 4 * (r ^ 2 - s) ^ 4 ≤ f (r ^ 2)
  --> th : r ^ 2 - s ≤ h;  t0 : 0 ≤ r ^ 2 - s;  s0 : 0 ≤ s
  have m (p : ℝ) (n : ℕ) : min p 0*h^n ≤ p*(r^2-s)^n := (mul_le_mul_of_nonpos_left (pow_le_pow_left₀ t0 th n) (min_le_right ..)).trans (by gcongr; /-> gp : 0 < g n✝;  tl : 0 ≤ P (g n✝) 0 5 + min z 0 / √(g n✝);  H : ∀ i < n✝, …;  c : r ^ 2 < g n✝;  hi : i < n✝;  p : ℝ  ⊢ min p 0 ≤ p -/ simp)
  have m2 := m (P s h 2) 2; have m3 := m (P s h 3) 3; have m4 := m (P s h 4) 4
  --> m2 : min (P s h 2) 0 * h ^ 2 ≤ P s h 2 * (r ^ 2 - s) ^ 2
  --> m3 : min (P s h 3) 0 * h ^ 3 ≤ P s h 3 * (r ^ 2 - s) ^ 3
  --> m4 : min (P s h 4) 0 * h ^ 4 ≤ P s h 4 * (r ^ 2 - s) ^ 4
  simp only [cell] at k; split_ifs at k with q
  --> q : s = 0
  --> k : 0 ≤ min (z + e / √h) ((z + e / √h) / √h + P s h 0 + min (P s h 1) 0 * h + min (P s h 2) 0 * h ^ 2 + min (P s h 3) 0 * h ^ 3 + min (P s h 4) 0 * h ^ 4)
  · obtain ⟨k1, k⟩ := le_min_iff.1 k
    --> k1 : 0 ≤ z + e / √h;  k : 0 ≤ … + min (P s h 4) 0 * h ^ 4
    have : r ≤ √h := le_sqrt_of_sq_le (by linarith)
    have u : z+e/√h ≤ z+e/r := by gcongr
    have := div_le_div₀ (k1.trans u) u hr this
    --> this : (z + e / √h) / √h ≤ (z + e / r) / r
    rw [add_div z (e/r), div_div, ← sq] at this; /-> this : (z + e / √h) / √h ≤ z / r + e / r ^ 2 -/ linarith [m (P s h 1) 1]
  --> q : ¬s = 0
  --> k : 0 ≤ z / √s + min z 0 / √s * (h / s) ^ 2 / 2 + e / s + P s h 0 + min (P s h 1 - z / (2 * √s * s) - e / s ^ 2) 0 * h + min (P s h 2) 0 * h ^ 2 + min (P s h 3) 0 * h ^ 3 + min (P s h 4) 0 * h ^ 4
  · have m1 := m (P s h 1-z/(2*√s*s)-e/s^2) 1
    --> m1 : min (P s h 1 - z / (2 * √s * s) - e / s ^ 2) 0 * h ^ 1 ≤ (P s h 1 - z / (2 * √s * s) - e / s ^ 2) * (r ^ 2 - s) ^ 1
    obtain ⟨u, u0, rfl⟩ : ∃ u, 0 < u ∧ u^2 = s := ⟨√s, by positivity, sq_sqrt s0⟩
    rw [sqrt_sq u0.le] at k m1
    --> k : 0 ≤ z / u + min z 0 / u * (h / u ^ 2) ^ 2 / 2 + e / u ^ 2 + P (u ^ 2) h 0 + min (P (u ^ 2) h 1 - z / (2 * u * u ^ 2) - e / (u ^ 2) ^ 2) 0 * h + min (P (u ^ 2) h 2) 0 * h ^ 2 + min (P (u ^ 2) h 3) 0 * h ^ 3 + min (P (u ^ 2) h 4) 0 * h ^ 4
    --> m1 : min (P (u ^ 2) h 1 - z / (2 * u * u ^ 2) - e / (u ^ 2) ^ 2) 0 * h ^ 1 ≤ (P (u ^ 2) h 1 - z / (2 * u * u ^ 2) - e / (u ^ 2) ^ 2) * (r ^ 2 - u ^ 2) ^ 1
    have ur : 0 ≤ r-u := by nlinarith only [t0, u0, hr]
    have A : 0 ≤ e/r^2 - (e/u^2 - e/(u^2)^2*(r^2-u^2)) := (by positivity : 0 ≤ e*(r^2-u^2)^2/(r^2*u^4)).trans_eq (by field_simp; /-> ⊢ e * (r ^ 2 - u ^ 2) ^ 2 = e * (u ^ 4 - r ^ 2 * (u ^ 2 - (r ^ 2 - u ^ 2))) -/ ring)
    have B : (r-u)^2*(r+2*u)/(2*u^3*r) ≤ 1/u*(h/u^2)^2/2 := by
      refine le_trans ?_ (show 1/u*((r^2-u^2)/u^2)^2/2 ≤ _ by gcongr)
      --> ⊢ (r - u) ^ 2 * (r + 2 * u) / (2 * u ^ 3 * r) ≤ 1 / u * ((r ^ 2 - u ^ 2) / u ^ 2) ^ 2 / 2
      rw [← sub_nonneg]; /-> ⊢ 0 ≤ 1 / u * ((r ^ 2 - u ^ 2) / u ^ 2) ^ 2 / 2 - (r - u) ^ 2 * (r + 2 * u) / (2 * u ^ 3 * r) -/ exact (by positivity : 0 ≤ (r-u)^2*(r^3+2*u*(r-u)*(r+u))/(2*u^5*r)).trans_eq (by field_simp; /-> ⊢ (r - u) ^ 2 * (r ^ 3 + u * (r - u) * 2 * (r + u)) = r * (r ^ 2 - u ^ 2) ^ 2 - u ^ 2 * (r - u) ^ 2 * (r + u * 2) -/ ring)
    have C := (mul_le_mul_of_nonpos_left B (min_le_right z 0)).trans (mul_le_mul_of_nonneg_right (min_le_left z 0) (by positivity))
    --> C : min z 0 * (1 / u * (h / u ^ 2) ^ 2 / 2) ≤ z * ((r - u) ^ 2 * (r + 2 * u) / (2 * u ^ 3 * r))
    rw [show z*((r-u)^2*(r+2*u)/(2*u^3*r)) = z/r - z/u + z/(2*u*u^2)*(r^2-u^2) by field_simp; ring] at C
    --> C : min z 0 * (1 / u * (h / u ^ 2) ^ 2 / 2) ≤ z / r - z / u + z / (2 * u * u ^ 2) * (r ^ 2 - u ^ 2)
    linear_combination k + l + m1 + m2 + m3 + m4 + A + C
lemma vtx_b (w y : ℝ) {a h t : ℝ} (p : 0 ≤ a) (hh : 0 ≤ h) (t0 : 0 ≤ t) (t1 : 0 ≤ 1-t) :
    let I := (1-t)*vtx w a y h + t*vtx w a (y+h) h
    (w < 0 → exp (-a*(y+t*h)^2) ≤ I) ∧ (¬ w < 0 → 0 ≤ I ∧ I ≤ exp (-a*(y+t*h)^2)) := by
  refine ⟨fun c => ?_, fun c => ?_⟩
  --> c : w < 0  ⊢ rexp (-a * (y + t * h) ^ 2) ≤ (1 - t) * vtx w a y h + t * vtx w a (y + h) h
  · simp only [vtx, if_pos c, ← exp_add]
    --> ⊢ rexp (-a * (y + t * h) ^ 2) ≤ (1 - t) * rexp (-a * y ^ 2 + a * h ^ 2 / 4) + t * rexp (-a * (y + h) ^ 2 + a * h ^ 2 / 4)
    refine le_trans (exp_le_exp.2 ?_) (convexOn_exp.2 trivial trivial t1 t0 (by ring))
    --> ⊢ -a * (y + t * h) ^ 2 ≤ (1 - t) • (-a * y ^ 2 + a * h ^ 2 / 4) + t • (-a * (y + h) ^ 2 + a * h ^ 2 / 4)
    have : 0 ≤ a*h^2*(t-1/2)^2 := by positivity
    simp only [smul_eq_mul]; /-> ⊢ -a * (y + t * h) ^ 2 ≤ (1 - t) * (-a * y ^ 2 + a * h ^ 2 / 4) + t * (-a * (y + h) ^ 2 + a * h ^ 2 / 4) -/ linarith
  --> c : ¬w < 0  ⊢ 0 ≤ … ∧ (1 - t) * vtx w a y h + t * vtx w a (y + h) h ≤ rexp (-a * (y + t * h) ^ 2)
  obtain ⟨d, hd⟩ : ∃ d, d = a*h*(2*y+h) := ⟨_, rfl⟩
  have V (x) (b : |2*y+h| ≤ 2*|x|+h) : 0 ≤ vtx w a x h ∧ vtx w a x h ≤ exp (-a*x^2) * if |d| ≤ 1 then 1-d^2/4 else 0 := by
    have : |d| ≤ a*h*(2*|x|+h) := by rw [hd, abs_mul, abs_of_nonneg (mul_nonneg p hh)]; /-> ⊢ a * h * |2 * y + h| ≤ a * h * (2 * |x| + h) -/ gcongr
    simp only [vtx, if_neg c]; generalize a*h*(2*|x|+h) = u at this
    --> u : ℝ;  this : |d| ≤ u
    --> ⊢ (0 ≤ rexp (-a * x ^ 2) * if u ≤ 1 then 1 - u ^ 2 / 4 else 0) ∧ (rexp (-a * x ^ 2) * if u ≤ 1 then 1 - u ^ 2 / 4 else 0) ≤ …
    refine ⟨mul_nonneg (exp_pos _).le ?_, mul_le_mul_of_nonneg_left ?_ (exp_pos _).le⟩ <;> split_ifs <;> nlinarith [abs_nonneg d, sq_abs d]
  obtain ⟨a0, a1⟩ := V y (by grind); obtain ⟨b0, b1⟩ := V (y+h) (by grind)
  --> a0 : 0 ≤ vtx w a y h;  a1 : vtx w a y h ≤ rexp (-a * y ^ 2) * if |d| ≤ 1 then 1 - d ^ 2 / 4 else 0
  --> b0 : 0 ≤ vtx w a (y + h) h
  --> b1 : vtx w a (y + h) h ≤ rexp (-a * (y + h) ^ 2) * if |d| ≤ 1 then 1 - d ^ 2 / 4 else 0
  refine ⟨by positivity, ?_⟩
  --> ⊢ (1 - t) * vtx w a y h + t * vtx w a (y + h) h ≤ rexp (-a * (y + t * h) ^ 2)
  grw [a1, b1]; split_ifs with l
  swap; simp; /-> l : ¬|d| ≤ 1  ⊢ 0 ≤ rexp (-(a * (y + t * h) ^ 2)) -/ positivity
  --> l : |d| ≤ 1
  --> ⊢ (1 - t) * (rexp (-a * y ^ 2) * (1 - d ^ 2 / 4)) + t * (rexp (-a * (y + h) ^ 2) * (1 - d ^ 2 / 4)) ≤ rexp (-a * (y + t * h) ^ 2)
  have X (x) (b : |x| ≤ 1) : exp (x*d) ≤ 1+x*d+(x*d)^2 := by
    linarith [(abs_le.1 (Real.abs_exp_sub_one_sub_id_le (x := x*d) (by rw [abs_mul]; exact mul_le_one₀ b (abs_nonneg _) l))).2]
  have q : 0 ≤ 1-d^2/4 := by nlinarith only [abs_le.1 l]
  calc _ = exp (-a*y^2-t*d) * (((1-t)*exp (t*d) + t*exp ((t-1)*d))*(1-d^2/4)) := by
        rw [show -a*(y+h)^2 = -a*y^2-t*d + (t-1)*d by rw [hd]; ring, exp_add, exp_sub]; /-> ⊢ … + t * (rexp (-a * y ^ 2) / rexp (t * d) * rexp ((t - 1) * d) * (1 - d ^ 2 / 4)) = rexp (-a * y ^ 2) / rexp (t * d) * … -/ field_simp
    _ ≤ exp (-a*(y+t*h)^2) * ((1+d^2/4)*(1-d^2/4)) := by
        gcongr exp ?_ * (?_ * _)
        --> ⊢ -a * y ^ 2 - t * d ≤ -a * (y + t * h) ^ 2
        · have : 0 ≤ a*h^2*t*(1-t) := by positivity
          rw [hd]; /-> ⊢ -a * y ^ 2 - t * (a * h * (2 * y + h)) ≤ -a * (y + t * h) ^ 2 -/ linarith
        --> ⊢ (1 - t) * rexp (t * d) + t * rexp ((t - 1) * d) ≤ 1 + d ^ 2 / 4
        · grw [X t (abs_le.2 ⟨by linarith, by linarith⟩), X (t-1) (abs_le.2 ⟨by linarith, by linarith⟩)]; /-> ⊢ (1 - t) * (1 + t * d + (t * d) ^ 2) + t * (1 + (t - 1) * d + ((t - 1) * d) ^ 2) ≤ 1 + d ^ 2 / 4 -/ linarith [sq_nonneg (d*(t-1/2))]
    _ ≤ _ := mul_le_of_le_one_right (exp_pos _).le (by linarith [sq_nonneg (d^2)])
lemma compact (r : ℕ → ℕ) (b : ∀ k, r k = 0 ∨ r k = 1) (f : ℕ → ℝ) (n m) (l : m ≤ n) :
    ∑ j ∈ range (∑ k ∈ range m, r k), f (∑ k ∈ range n, if (if r k = 1 then ∑ i ∈ range (k+1), r i else 0) = j+1 then k else 0) = ∑ k ∈ range m, if r k = 1 then f k else 0 := by
  induction m with
  --> l : 0 ≤ n  ⊢ ∑ j ∈ range (∑ k ∈ range 0, r k), … = ∑ k ∈ range 0, if r k = 1 then f k else 0
  | zero => simp
  | succ m ih =>
    --> ih : m ≤ n → ∑ j ∈ range (∑ k ∈ range m, r k), f (∑ k ∈ range n, if (if r k = 1 then ∑ i ∈ range (k + 1), r i else 0) = j + 1 then k else 0) = ∑ k ∈ range m, if r k = 1 then f k else 0
    --> l : m + 1 ≤ n
    --> ⊢ ∑ j ∈ range (∑ k ∈ range (m + 1), r k), … = ∑ k ∈ range (m + 1), if r k = 1 then f k else 0
    rw [sum_range_succ r m, sum_range_succ _ m, ← ih (by omega)]
    --> ⊢ ∑ j ∈ range (∑ x ∈ range m, r x + r m), … = ∑ j ∈ range (∑ k ∈ range m, r k), f (∑ k ∈ range n, if (if r k = 1 then ∑ i ∈ range (k + 1), r i else 0) = j + 1 then k else 0) + if r m = 1 then f m else 0
    rcases b m with e | e; /-> e : r m = 0 -/ simp [e]
    --> e : r m = 1
    rw [e, sum_range_succ, if_pos rfl]; congr 2
    --> ⊢ (∑ k ∈ range n, if … = ∑ x ∈ range m, r x + 1 then k else 0) = m
    have mo {a b : ℕ} (h : a ≤ b) := sum_le_sum_of_subset (f := r) (range_mono h)
    --> mo : ∀ {a b : ℕ}, a ≤ b → ∑ x ∈ range a, r x ≤ ∑ x ∈ range b, r x
    rw [sum_eq_single_of_mem m (mem_range.2 l)]; /-> ⊢ (if (if r m = 1 then ∑ i ∈ range (m + 1), r i else 0) = ∑ x ∈ range m, r x + 1 then m else 0) = m -/ simp [e, sum_range_succ]
    --> ⊢ ∀ b ∈ range n, b ≠ m → (if (if r b = 1 then ∑ i ∈ range (b + 1), r i else 0) = ∑ x ∈ range m, r x + 1 then b else 0) = 0
    intro k _ ne; apply if_neg
    --> k : ℕ;  a✝ : k ∈ range n;  ne : k ≠ m
    --> ⊢ ¬(if r k = 1 then ∑ i ∈ range (k + 1), r i else 0) = ∑ x ∈ range m, r x + 1
    have := @mo (k+1) m; have := @mo (m+1) k; have := sum_range_succ r m; have := sum_range_succ r k; /-> this✝² : k + 1 ≤ m → ∑ x ∈ range (k + 1), r x ≤ ∑ x ∈ range m, r x;  this✝¹ : m + 1 ≤ k → ∑ x ∈ range (m + 1), r x ≤ ∑ x ∈ range k, r x;  this✝ : ∑ x ∈ range (m + 1), r x = ∑ x ∈ range m, r x + r m;  this : ∑ x ∈ range (k + 1), r x = ∑ x ∈ range k, r x + r k -/ split_ifs <;> first | omega | simp
lemma mk_f (g : ℕ → ℝ) (x : Space) : (mG g).f x = g 0 * exp (-g 1 * ∑ d : Fin 3, (x d - g (d+2))^2) := by simp [G.f, mG, nsq, G.c, Fin.sum_univ_three]
lemma leaf {z i} (p : ∀ k < bn z, 0 ≤ BG z k 1) (o : ∀ d < 3, lo z i d < hi z i d) (H : Numerics.box z i = 0) (x : Space) (m : ∀ d : Fin 3, lo z i d ≤ x d ∧ x d < hi z i d) :
    0 ≤ c0 z + ∑ k ∈ range (bn z), (mG (BG z k)).f x := by
  have hp (d : Fin 3) : 0 < (hi z i d - lo z i d)/8 := by linarith [o d d.2]
  have (d : Fin 3) : ∃ (j : ℕ) (t : ℝ), j < 8 ∧ 0 ≤ t ∧ 0 ≤ 1-t ∧ x d = lo z i d + (j+t)*((hi z i d - lo z i d)/8) := by
    let u := (x d - lo z i d)/((hi z i d - lo z i d)/8)
    have : 0 ≤ u := div_nonneg (by linarith [m d]) (hp d).le
    exact ⟨⌊u⌋₊, u-⌊u⌋₊, (Nat.floor_lt this).2 ((div_lt_iff₀ (hp d)).2 (by push_cast; linarith [m d])), by linarith [Nat.floor_le this], by linarith [Nat.lt_floor_add_one u], by rw [add_sub_cancel, div_mul_cancel₀ _ (hp d).ne']; /-> ⊢ x.ofLp d = lo z i ↑d + (x.ofLp d - lo z i ↑d) -/ ring⟩
  choose j t j8 t0 t1 e using this
  --> j : Fin 3 → ℕ;  t : Fin 3 → ℝ;  j8 : ∀ (d : Fin 3), j d < 8;  t0 : ∀ (d : Fin 3), 0 ≤ t d
  --> t1 : ∀ (d : Fin 3), 0 ≤ 1 - t d
  --> e : ∀ (d : Fin 3), x.ofLp d = lo z i ↑d + (↑(j d) + t d) * ((hi z i ↑d - lo z i ↑d) / 8)
  let I (d : Fin 3) (f : ℕ → ℝ) := (1-t d)*f (j d) + t d*f (j d+1)
  have Ip (d) {f : ℕ → ℝ} (h : ∀ a < 9, 0 ≤ f a) : 0 ≤ I d f := add_nonneg (mul_nonneg (t1 d) (h _ (by linarith [j8 d]))) (mul_nonneg (t0 d) (h _ (by linarith [j8 d])))
  have Is (d) (c) (s : Finset ℕ) (f : ℕ → ℕ → ℝ) : I d (fun a => c + ∑ k ∈ s, f k a) = c + ∑ k ∈ s, I d (f k) := by simp only [I, sum_add_distrib, ← mul_sum]; /-> ⊢ (1 - t d) * (c + ∑ k ∈ s, f k (j d)) + t d * (c + ∑ k ∈ s, f k (j d + 1)) = c + ((1 - t d) * ∑ k ∈ s, f k (j d) + t d * ∑ i ∈ s, f i (j d + 1)) -/ ring
  have V (a) (ha : a < 9) (b) (hb : b < 9) (c) (hc : c < 9) : 0 ≤ c0 z + ∑ k ∈ range (bn z), ((if near z i k = 1 ∨ 0 ≤ BG z k 0 then 0 else BG z k 0 * bsup z i k) + if near z i k = 1 then BG z k 0 * bv z i k 0 a * bv z i k 1 b * bv z i k 2 c else 0) := by
    rw [sum_add_distrib, ← compact (near z i) (fun k => by unfold near; split_ifs <;> simp) _ _ _ le_rfl, ← add_assoc]
    have := sum_eq_zero_iff.1 (sum_eq_zero_iff.1 (sum_eq_zero_iff.1 H a (mem_range.2 ha)) b (mem_range.2 hb)) c (mem_range.2 hc)
    by_contra n; /-> ⊢ False -/ exact one_ne_zero ((if_neg n).symm.trans this)
  have := Ip 0 fun a ha => Ip 1 fun b hb => Ip 2 (V a ha b hb)
  --> this : 0 ≤ I 0 fun a => I 1 fun b => I 2 fun a_1 => c0 z + ∑ k ∈ range (bn z), ((if near z i k = 1 ∨ 0 ≤ BG z k 0 then 0 else BG z k 0 * bsup z i k) + if near z i k = 1 then BG z k 0 * bv z i k 0 a * bv z i k 1 b * bv z i k 2 a_1 else 0)
  simp only [Is] at this
  --> this : 0 ≤ c0 z + ∑ k ∈ range (bn z), I 0 fun a => I 1 fun a_1 => I 2 fun a_2 => … + if near z i k = 1 then BG z k 0 * bv z i k 0 a * bv z i k 1 a_1 * bv z i k 2 a_2 else 0
  refine this.trans (add_le_add le_rfl (sum_le_sum fun k hk => ?_))
  --> k : ℕ;  hk : k ∈ range (bn z)
  --> ⊢ (I 0 fun a => I 1 fun a_1 => I 2 fun a_2 => (if near z i k = 1 ∨ 0 ≤ BG z k 0 then 0 else BG z k 0 * bsup z i k) + if near z i k = 1 then BG z k 0 * bv z i k 0 a * bv z i k 1 a_1 * bv z i k 2 a_2 else 0) ≤ (mG (BG z k)).f x
  have pk := p k (mem_range.1 hk)
  --> pk : 0 ≤ BG z k 1
  rw [mk_f]
  --> ⊢ … ≤ BG z k 0 * rexp (-BG z k 1 * ∑ d, (x.ofLp d - BG z k (↑d + 2)) ^ 2)
  by_cases n : near z i k = 1
  --> n : near z i k = 1
  · have v (d : Fin 3) : (BG z k 0 < 0 → exp (-BG z k 1*(x d - BG z k (d+2))^2) ≤ I d (bv z i k d)) ∧ (¬ BG z k 0 < 0 → 0 ≤ I d (bv z i k d) ∧ I d (bv z i k d) ≤ exp (-BG z k 1*(x d - BG z k (d+2))^2)) := by
      have := vtx_b (BG z k 0) (lo z i d + j d*((hi z i d - lo z i d)/8) - BG z k (d+2)) pk (hp d).le (t0 d) (t1 d)
      have r (a b c h g : ℝ) : a+(b+c)*h-g = a+b*h-g+c*h := by ring
      simpa only [I, bv, e d, Nat.cast_succ, r, one_mul] using this
    calc _ = BG z k 0 * ∏ d : Fin 3, I d (bv z i k d) := by simp [n, I, Fin.prod_univ_three]; ring
      _ ≤ _ := by
        rw [mul_sum, exp_sum]; by_cases w : BG z k 0 < 0
        --> w : BG z k 0 < 0
        --> ⊢ BG z k 0 * ∏ d, I d (bv z i k ↑d) ≤ BG z k 0 * ∏ x_1, rexp (-BG z k 1 * (x.ofLp x_1 - BG z k (↑x_1 + 2)) ^ 2)
        · exact mul_le_mul_of_nonpos_left (prod_le_prod (fun _ _ => (exp_pos _).le) fun d _ => (v d).1 w) w.le
        --> w : ¬BG z k 0 < 0
        --> ⊢ BG z k 0 * ∏ d, I d (bv z i k ↑d) ≤ BG z k 0 * ∏ x_1, rexp (-BG z k 1 * (x.ofLp x_1 - BG z k (↑x_1 + 2)) ^ 2)
        · exact mul_le_mul_of_nonneg_left (prod_le_prod (fun d _ => ((v d).2 w).1) fun d _ => ((v d).2 w).2) (not_lt.1 w)
  --> n : ¬near z i k = 1
  have Ic (d c) : I d (fun _ => c) = c := by simp only [I]; /-> ⊢ (1 - t d) * c + t d * c = c -/ ring
  --> Ic : ∀ (d : Fin 3) (c : ℝ), (I d fun x => c) = c
  simp only [n, false_or, if_false, add_zero, Ic]; split_ifs with w
  --> w : 0 ≤ BG z k 0  ⊢ 0 ≤ BG z k 0 * rexp (-BG z k 1 * ∑ x_1, (x.ofLp x_1 - BG z k (↑x_1 + 2)) ^ 2)
  · positivity
  --> w : ¬0 ≤ BG z k 0
  --> ⊢ BG z k 0 * bsup z i k ≤ BG z k 0 * rexp (-BG z k 1 * ∑ x_1, (x.ofLp x_1 - BG z k (↑x_1 + 2)) ^ 2)
  refine mul_le_mul_of_nonpos_left (exp_le_exp.2 (mul_le_mul_of_nonpos_left ?_ (by linarith))) (by linarith)
  --> ⊢ ∑ d ∈ range 3, max 0 (max (lo z i d - BG z k (d + 2)) (BG z k (d + 2) - hi z i d)) ^ 2 ≤ …
  rw [sum_range]; refine sum_le_sum fun d _ => sq_le_sq.2 ?_
  --> d : Fin 3;  x✝ : d ∈ univ
  --> ⊢ |max 0 (max (lo z i ↑d - BG z k (↑d + 2)) (BG z k (↑d + 2) - hi z i ↑d))| ≤ |x.ofLp d - BG z k (↑d + 2)|
  have := m d; clear * - this; /-> this : lo z i ↑d ≤ x.ofLp d ∧ x.ofLp d < hi z i ↑d -/ grind
lemma tree {z} (H : 0 < tn z ∧ (∀ d < 3, lo z 0 d ≤ -1000 ∧ 1000 ≤ hi z 0 d) ∧ (∀ k < bn z, 0 ≤ BG z k 1 ∧ ∀ d < 3, |BG z k (d+2)| ≤ 200) ∧ 0 ≤ c0 z + ∑ k ∈ range (bn z), min (BG z k 0) 0 * exp (-BG z k 1*640000) ∧
    ∀ i < tn z, if tch z i = 0 then (∀ d < 3, lo z i d < hi z i d) ∧ Numerics.box z i = 0 else i < tch z i ∧ tch z i+1 < tn z ∧ ∀ d < 3, lo z (tch z i) d = lo z i d ∧ hi z (tch z i+1) d = hi z i d ∧ if d = tax z i then lo z (tch z i+1) d = hi z (tch z i) d else lo z (tch z i+1) d = lo z i d ∧ hi z (tch z i) d = hi z i d) (x : Space) :
    0 ≤ c0 z + ∑ k ∈ range (bn z), (mG (BG z k)).f x := by
  obtain ⟨n0, rt, p, far, H⟩ := H
  --> n0 : 0 < tn z;  rt : ∀ d < 3, lo z 0 d ≤ -1000 ∧ 1000 ≤ hi z 0 d
  --> p : ∀ k < bn z, 0 ≤ BG z k 1 ∧ ∀ d < 3, |BG z k (d + 2)| ≤ 200
  --> far : 0 ≤ c0 z + ∑ k ∈ range (bn z), min (BG z k 0) 0 * rexp (-BG z k 1 * 640000)
  --> H : ∀ i < tn z, if tch z i = 0 then (∀ d < 3, lo z i d < hi z i d) ∧ Numerics.box z i = 0 else i < tch z i ∧ tch z i + 1 < tn z ∧ ∀ d < 3, lo z (tch z i) d = lo z i d ∧ hi z (tch z i + 1) d = hi z i d ∧ if d = tax z i then lo z (tch z i + 1) d = hi z (tch z i) d else lo z (tch z i + 1) d = lo z i d ∧ hi z (tch z i) d = hi z i d
  by_contra n
  --> n : ¬0 ≤ c0 z + ∑ k ∈ range (bn z), (mG (BG z k)).f x  ⊢ False
  have K (m) : ∀ i < tn z, tn z ≤ i+m → ¬ ∀ d : Fin 3, lo z i d ≤ x d ∧ x d < hi z i d := by
    induction m with
    --> ⊢ ∀ i < tn z, tn z ≤ i + 0 → ¬∀ (d : Fin 3), lo z i ↑d ≤ x.ofLp d ∧ x.ofLp d < hi z i ↑d
    | zero => intros; /-> a✝¹ : i✝ < tn z;  a✝ : tn z ≤ i✝ + 0  ⊢ ¬∀ (d : Fin 3), lo z i✝ ↑d ≤ x.ofLp d ∧ x.ofLp d < hi z i✝ ↑d -/ omega
    | succ m ih =>
      --> ih : ∀ i < tn z, tn z ≤ i + m → ¬∀ (d : Fin 3), lo z i ↑d ≤ x.ofLp d ∧ x.ofLp d < hi z i ↑d
      --> ⊢ ∀ i < tn z, tn z ≤ i + (m + 1) → ¬∀ (d : Fin 3), lo z i ↑d ≤ x.ofLp d ∧ x.ofLp d < hi z i ↑d
      intro i a b c; have := H i a; split_ifs at this
      --> i : ℕ;  a : i < tn z;  b : tn z ≤ i + (m + 1)
      --> c : ∀ (d : Fin 3), lo z i ↑d ≤ x.ofLp d ∧ x.ofLp d < hi z i ↑d;  h✝ : tch z i = 0
      --> this : (∀ d < 3, lo z i d < hi z i d) ∧ Numerics.box z i = 0  ⊢ False
      · exact n (leaf (fun k h => (p k h).1) this.1 this.2 x c)
      --> i : ℕ;  a : i < tn z;  b : tn z ≤ i + (m + 1)
      --> c : ∀ (d : Fin 3), lo z i ↑d ≤ x.ofLp d ∧ x.ofLp d < hi z i ↑d;  h✝ : ¬tch z i = 0
      --> this : i < tch z i ∧ tch z i + 1 < tn z ∧ ∀ d < 3, lo z (tch z i) d = lo z i d ∧ hi z (tch z i + 1) d = hi z i d ∧ if d = tax z i then lo z (tch z i + 1) d = hi z (tch z i) d else lo z (tch z i + 1) d = lo z i d ∧ hi z (tch z i) d = hi z i d
      --> ⊢ False
      obtain ⟨u, v, w⟩ := this
      --> u : i < tch z i;  v : tch z i + 1 < tn z
      --> w : ∀ d < 3, lo z (tch z i) d = lo z i d ∧ hi z (tch z i + 1) d = hi z i d ∧ if d = tax z i then lo z (tch z i + 1) d = hi z (tch z i) d else lo z (tch z i + 1) d = lo z i d ∧ hi z (tch z i) d = hi z i d
      obtain ⟨d, hd⟩ := not_forall.1 (ih (tch z i) (by omega) (by omega))
      --> d : Fin 3;  hd : ¬(lo z (tch z i) ↑d ≤ x.ofLp d ∧ x.ofLp d < hi z (tch z i) ↑d)
      obtain ⟨e, he⟩ := not_forall.1 (ih (tch z i+1) (by omega) (by omega))
      --> e : Fin 3;  he : ¬(lo z (tch z i + 1) ↑e ≤ x.ofLp e ∧ x.ofLp e < hi z (tch z i + 1) ↑e)
      have c1 := c d; have c2 := c e; have w1 := w d d.2; have w2 := w e e.2
      --> c1 : lo z i ↑d ≤ x.ofLp d ∧ x.ofLp d < hi z i ↑d;  c2 : lo z i ↑e ≤ x.ofLp e ∧ x.ofLp e < hi z i ↑e
      --> w1 : lo z (tch z i) ↑d = lo z i ↑d ∧ hi z (tch z i + 1) ↑d = hi z i ↑d ∧ if ↑d = tax z i then lo z (tch z i + 1) ↑d = hi z (tch z i) ↑d else lo z (tch z i + 1) ↑d = lo z i ↑d ∧ hi z (tch z i) ↑d = hi z i ↑d
      --> w2 : lo z (tch z i) ↑e = lo z i ↑e ∧ hi z (tch z i + 1) ↑e = hi z i ↑e ∧ if ↑e = tax z i then lo z (tch z i + 1) ↑e = hi z (tch z i) ↑e else lo z (tch z i + 1) ↑e = lo z i ↑e ∧ hi z (tch z i) ↑e = hi z i ↑e
      have : d.val = e.val → x d = x e := fun h => by rw [Fin.ext h]
      clear * - c1 c2 w1 w2 hd he this; grind
  obtain ⟨d, hd⟩ := not_forall.1 (K (tn z) 0 n0 (by simp))
  --> d : Fin 3;  hd : ¬(lo z 0 ↑d ≤ x.ofLp d ∧ x.ofLp d < hi z 0 ↑d)
  refine n (far.trans (add_le_add le_rfl (sum_le_sum fun k hk => ?_)))
  --> k : ℕ;  hk : k ∈ range (bn z)  ⊢ min (BG z k 0) 0 * rexp (-BG z k 1 * 640000) ≤ (mG (BG z k)).f x
  obtain ⟨a, b⟩ := p k (mem_range.1 hk)
  --> a : 0 ≤ BG z k 1;  b : ∀ d < 3, |BG z k (d + 2)| ≤ 200
  rw [mk_f]
  --> ⊢ … ≤ BG z k 0 * rexp (-BG z k 1 * ∑ d, (x.ofLp d - BG z k (↑d + 2)) ^ 2)
  refine (mul_le_mul_of_nonpos_left (exp_le_exp.2 (mul_le_mul_of_nonpos_left ?_ (by linarith))) (min_le_right ..)).trans (mul_le_mul_of_nonneg_right (min_le_left _ 0) (exp_pos _).le)
  --> ⊢ 640000 ≤ ∑ d, (x.ofLp d - BG z k (↑d + 2)) ^ 2
  refine le_trans ?_ (single_le_sum (fun _ _ => sq_nonneg _) (mem_univ d))
  --> ⊢ 640000 ≤ (x.ofLp d - BG z k (↑d + 2)) ^ 2
  rw [show (640000:ℝ) = 800^2 by norm_num, sq_le_sq]
  --> ⊢ |800| ≤ |x.ofLp d - BG z k (↑d + 2)|
  have u := b d d.2; have v := rt d d.2; clear * - u v hd; /-> u : |BG z k (↑d + 2)| ≤ 200;  v : lo z 0 ↑d ≤ -1000 ∧ 1000 ≤ hi z 0 ↑d -/ grind
def qf (n : ℕ) (v : ℕ → ℝ) (M : ℕ → ℕ → ℝ) := ∑ i ∈ range n, ∑ j ∈ range n, v i * M i j * v j
def dt (n : ℕ) (v f : ℕ → ℝ) := ∑ i ∈ range n, f i * v i
section
variable (n : ℕ) (v : ℕ → ℝ)
lemma qf_add (A B : ℕ → ℕ → ℝ) : qf n v (fun i j => A i j + B i j) = qf n v A + qf n v B := by simp only [qf, mul_add, add_mul, sum_add_distrib]
lemma qf_sub (A B : ℕ → ℕ → ℝ) : qf n v (fun i j => A i j - B i j) = qf n v A - qf n v B := by simp only [qf, mul_sub, sub_mul, sum_sub_distrib]
lemma qf_mul (c) (A : ℕ → ℕ → ℝ) : qf n v (fun i j => c * A i j) = c * qf n v A := by simp only [qf, mul_sum]; sx; ring
lemma qf_sum (s : Finset ℕ) (A : ℕ → ℕ → ℕ → ℝ) : qf n v (fun i j => ∑ k ∈ s, A k i j) = ∑ k ∈ s, qf n v (A k) := by simp only [qf, mul_sum, sum_mul, sum_comm (t := s)]
lemma qf_rk (a b : ℕ → ℝ) : qf n v (fun i j => a i * b j) = dt n v a * dt n v b := by simp only [qf, dt, sum_mul_sum]; sx; ring
lemma qf_dg (a : ℕ → ℝ) : qf n v (fun i j => if i = j then a i else 0) = ∑ i ∈ range n, a i * v i^2 := sum_congr rfl fun i h => by simp [mem_range.1 h]; ring
lemma dt_add (a b : ℕ → ℝ) : dt n v (fun i => a i + b i) = dt n v a + dt n v b := by simp only [dt, add_mul, sum_add_distrib]
lemma dt_sub (a b : ℕ → ℝ) : dt n v (fun i => a i - b i) = dt n v a - dt n v b := by simp only [dt, sub_mul, sum_sub_distrib]
lemma dt_mul (c) (a : ℕ → ℝ) : dt n v (fun i => c * a i) = c * dt n v a := by simp only [dt, mul_sum, mul_assoc]
lemma dt_sum (s : Finset ℕ) (A : ℕ → ℕ → ℝ) : dt n v (fun i => ∑ k ∈ s, A k i) = ∑ k ∈ s, dt n v (A k) := by simp only [dt, sum_mul]; exact sum_comm
lemma sum_lt {m n : ℕ} (h : m ≤ n) (f : ℕ → ℝ) : ∑ i ∈ range n, (if i < m then f i else 0) = ∑ i ∈ range m, f i := by rw [← sum_filter]; congr 1; ext; simp; omega
lemma dt_lt {m} (h : m ≤ n) (a : ℕ → ℝ) : dt n v (fun i => if i < m then a i else 0) = dt m v a := by simp only [dt, ite_mul, zero_mul, sum_lt h]
lemma qf_lt {m} (h : m ≤ n) (A : ℕ → ℕ → ℝ) : qf n v (fun i j => if i < m ∧ j < m then A i j else 0) = qf m v A := by simp [qf, ite_and, sum_lt h]
lemma qf_cg {A B : ℕ → ℕ → ℝ} (h : ∀ i < n, ∀ j < n, A i j = B i j) : qf n v A = qf n v B :=
  sum_congr rfl fun i a => sum_congr rfl fun j b => by rw [h i (mem_range.1 a) j (mem_range.1 b)]
def vc (g : ℕ → S) (c : ℕ → ℝ) : S := ∑ i ∈ range n, c i • g i
lemma vc_l (β : BF) (g c u) : β (vc n g c) u = ∑ i ∈ range n, c i * β (g i) u := by simp [vc]
lemma vc_r (β : S →ₗ[ℝ] ℝ) (g c) : β (vc n g c) = ∑ i ∈ range n, c i * β (g i) := by simp [vc]
lemma vc_q (β : BF) (g) : β (vc n g v) (vc n g v) = qf n v fun i j => β (g i) (g j) := by rw [vc_l]; simp only [vc_r, qf, mul_sum]; sx; /-> ⊢ v x✝¹ * (v x✝ * (β (g x✝¹)) (g x✝)) = v x✝¹ * (β (g x✝¹)) (g x✝) * v x✝ -/ ring
lemma solv (M : ℕ → ℕ → ℝ) (s : ∀ i j, M i j = M j i) (K : ℝ) (h : ∀ w, 2 * ∑ i ∈ range n, w i * v i ≤ K + qf n w M) : ∃ w : ℕ → ℝ, ∀ i < n, ∑ j ∈ range n, w j * M i j = v i := by
  let A : Matrix (Fin n) (Fin n) ℝ := .of fun i j => M i j
  let ex (w : Fin n → ℝ) (i : ℕ) := if h : i < n then w ⟨i, h⟩ else 0
  have : (fun i : Fin n => v i) ∈ LinearMap.range A.mulVecLin := by
    by_contra c
    --> c : (fun i => v ↑i) ∉ A.mulVecLin.range  ⊢ False
    obtain ⟨f, f1, f0⟩ := Submodule.exists_le_ker_of_notMem c
    --> f : (Fin n → ℝ) →ₗ[ℝ] ℝ;  f1 : (f fun i => v ↑i) ≠ 0;  f0 : A.mulVecLin.range ≤ f.ker
    obtain ⟨w, e⟩ : ∃ w : Fin n → ℝ, ∀ x, f x = ∑ i, x i * w i := ⟨_, f.pi_apply_eq_sum_univ⟩
    have z : f (A.mulVec w) = 0 := f0 ⟨w, rfl⟩
    have (t : ℝ) : 2*t*f (fun i => v i) ≤ K + t^2*f (A.mulVec w) := by
      refine le_of_eq_of_le ?_ ((h (ex (t • w))).trans_eq ?_) <;> simp [e, qf, sum_range, ex, A, Matrix.mulVec, dotProduct, mul_sum, sum_mul] <;> sx <;> ring
    have := this ((K+1)/2/f fun i => v i); rw [z, mul_zero, mul_assoc, div_mul_cancel₀ _ f1] at this; /-> this : 2 * ((K + 1) / 2) ≤ K + 0 -/ linarith
  obtain ⟨w, e⟩ := this
  --> w : Fin n → ℝ;  e : A.mulVecLin w = fun i => v ↑i
  exact ⟨ex w, fun i h => by simpa [sum_range, ex, A, Matrix.mulVec, dotProduct, mul_comm] using congrFun e ⟨i, h⟩⟩
end
lemma sumc {n} {f g : ℕ → ℝ} (h : ∀ i < n, f i = g i) : ∑ i ∈ range n, f i = ∑ i ∈ range n, g i := sum_congr rfl fun i a => h i (mem_range.1 a)
lemma suml {n} {f g : ℕ → ℝ} (h : ∀ i < n, f i ≤ g i) : ∑ i ∈ range n, f i ≤ ∑ i ∈ range n, g i := sum_le_sum fun i a => h i (mem_range.1 a)
lemma sum2 (m n : ℕ) (f : ℕ → ℝ) : ∑ i ∈ range (m*n), f i = ∑ q ∈ range n, ∑ l ∈ range m, f (m*q+l) := by
  induction n with
  | zero => simp
  | succ n ih => rw [Nat.mul_succ, sum_range_add, ih, sum_range_succ]

end Z
namespace Z
open MeasureTheory Finset Real
open G Numerics
def gb (i : ℕ) := (mG (PG i)).s
def KB (p : ℕ) : Cb := ∑ m ∈ range 8, (mG (KG p m)).b
def JB (p : ℕ) : Cb := ∑ A ∈ range 6, ∑ k ∈ range (jn p A), ∑ m ∈ range 8, (mG (JT p A k m)).b
def UB (w : ℝ → ℝ) (g : ℕ) : Cb := ∑ k ∈ range (un g), w (uc g k) • (mG (UG g k)).b
def MB (p : ℕ) : Cb := ∑ m ∈ range 8, (mG (MG p m (pA p))).b
def gam (p : ℕ) (x : Space) := (pt 1 (pa p) x).s
def sig (p : ℕ) : S := ∑ A ∈ range 6, ∑ k ∈ range (jn p A), (mG (JG p A k)).s
def fG (p m : ℕ) (g : G) := G.conv (pa p) (G.mul (mG (MG p m (pA p))) g)
def fS (p s : ℕ) : Cb := ∑ m ∈ range 8, (fG p m (mG (XG p s))).b
def fA (q a : ℕ) : Cb := ∑ l ∈ range 6, ∑ s ∈ range (ns (6*q+l)), FC (6*q+l) a s • fS (6*q+l) s
def ax (p a : ℕ) : S := vc (ns p) (fun s => (mG (XG p s)).s) (FC p a)
lemma C_sum {ι} (s : Finset ι) (u : ι → Cb) (x) : (∑ i ∈ s, u i) x = ∑ i ∈ s, u i x := by simp
lemma C_smul (c : ℝ) (u : Cb) (x) : (c • u) x = c * u x := rfl
section
variable (h : Facts)
include h
section
variable {p : ℕ} (hp : p < 42)
include hp
lemma MG_pos (m A) : 0 ≤ (mG (MG p m A)).a := mul_nonneg (by positivity) (h.2.2.2.1 p hp).2.2.1
lemma fG_pos (m) {g : G} (q : 0 < g.a) : 0 < (fG p m g).a := by
  have := MG_pos h hp m (pA p); have := (h.2.2.2.1 p hp).1; simp only [fG, G.conv, G.mul]; /-> this✝ : 0 ≤ (mG (MG p m (pA p))).a;  this : 0 < pa p  ⊢ 0 < ((mG (MG p m (pA p))).a + g.a) * pa p / ((mG (MG p m (pA p))).a + g.a + pa p) -/ positivity
lemma KG_pos (m) : 0 ≤ (mG (KG p m)).a := by
  show 0 ≤ (G.conv (2*pa p) (mG (MG p m (pA p)))).a
  have := MG_pos h hp m (pA p); have := (h.2.2.2.1 p hp).1; simp only [G.conv]; /-> this✝ : 0 ≤ (mG (MG p m (pA p))).a;  this : 0 < pa p  ⊢ 0 ≤ (mG (MG p m (pA p))).a * (2 * pa p) / ((mG (MG p m (pA p))).a + 2 * pa p) -/ positivity
lemma JT_pos (m) {A k} (a : A < 6) (b : k < jn p A) : 0 ≤ (mG (JT p A k m)).a := (fG_pos h hp m (g := mG (JG p A k)) ((h.2.2.2.1 p hp).2.2.2.2.2 A a k b).1).le
lemma MB_ap (x) : MB p x = Z.p32 (2*pa p/π) * mr p ‖x-R (pA p)‖ := by
  simp only [MB, C_sum, b_ap (MG_pos h hp _ _)]; unfold MG; simp only [AT_f, mr]
  --> ⊢ ∑ x_1 ∈ range 8, pw p * Numerics.p32 (2 * pa p / π) * ((-1) ^ x_1 * ↑(Nat.choose 8 (x_1 + 1))) * rexp (-((↑x_1 + 1) * pb p) * ‖x - R (pA p)‖ ^ 2) = p32 (2 * pa p / π) * (pw p * (1 - (1 - rexp (-pb p * ‖x - R (pA p)‖ ^ 2)) ^ 8))
  have (m : ℕ) (s) : exp (-((m+1)*pb p)*s) = exp (-pb p*s)^(m+1) := by rw [← exp_nat_mul]; push_cast; /-> ⊢ rexp (-((↑m + 1) * pb p) * s) = rexp ((↑m + 1) * (-pb p * s)) -/ ring_nf
  simp only [this]; norm_num [sum_range_succ, Nat.choose, Z.p32, Numerics.p32]; ring
lemma mr_pos (r) : 0 ≤ mr p r := by
  obtain ⟨_, w, b, _⟩ := h.2.2.2.1 p hp
  --> left✝ : 0 < pa p;  w : 0 ≤ pw p;  b : 0 ≤ pb p
  --> right✝ : 0 < tau p ∧ (p < 18 ∨ pb p = 0) ∧ ∀ A < 6, ∀ k < jn p A, 0 < ja p A k ∧ (pb p = 0 ∨ A = pA p)
  exact mul_nonneg w (sub_nonneg.2 (pow_le_one₀ (by simp; positivity) (by simp; /-> ⊢ 0 ≤ rexp (-(pb p * r ^ 2)) -/ positivity)))
lemma mr_mono {r s : ℝ} (a : 0 ≤ r) (l : r ≤ s) : mr p s ≤ mr p r := by
  obtain ⟨_, w, b, _⟩ := h.2.2.2.1 p hp
  --> left✝ : 0 < pa p;  w : 0 ≤ pw p;  b : 0 ≤ pb p
  --> right✝ : 0 < tau p ∧ (p < 18 ∨ pb p = 0) ∧ ∀ A < 6, ∀ k < jn p A, 0 < ja p A k ∧ (pb p = 0 ∨ A = pA p)
  have : 0 ≤ 1-exp (-(pb p*r^2)) := by simp; /-> ⊢ 0 ≤ pb p * r ^ 2 -/ positivity
  simp only [mr, neg_mul]; /-> ⊢ pw p * (1 - (1 - rexp (-(pb p * s ^ 2))) ^ 8) ≤ pw p * (1 - (1 - rexp (-(pb p * r ^ 2))) ^ 8) -/ gcongr
lemma be_pos (u) : 0 ≤ wf (MB p) u u := (hwf ..).pos fun x => by
  --> ⊢ 0 ≤ (MB p) x * (u x * u x)
  have := (h.2.2.2.1 p hp).1; rw [MB_ap h hp]; /-> this : 0 < pa p  ⊢ 0 ≤ p32 (2 * pa p / π) * mr p ‖x - R (pA p)‖ * (u x * u x) -/ exact mul_nonneg (mul_nonneg (by unfold Z.p32; positivity) (mr_pos h hp _)) (mul_self_nonneg _)
lemma be_g {g k : G} (a : 0 < g.a) (b : 0 < k.a) : wf (MB p) g.s k.s = beta p g.w g.a g.x g.y g.z k.w k.a k.x k.y k.z := by
  simp only [MB, wf_sum, wf_eq (MG_pos h hp _ _) a b]; /-> ⊢ ∑ x ∈ range 8, (mG (MG p x (pA p))).ov (g.mul k) = beta p g.w g.a g.x g.y g.z k.w k.a k.x k.y k.z -/ rfl
lemma be_x {g : G} (a : 0 < g.a) (x) : wf (MB p) g.s (gam p x) = ∑ m ∈ range 8, (fG p m g).b x := by
  simp only [MB, wf_sum, gam, wf_eq' (h := pt 1 (pa p) x) (MG_pos h hp _ _) a (h.2.2.2.1 p hp).1, ov_pt, b_ap (fG_pos h hp _ a).le]; /-> ⊢ ∑ x_1 ∈ range 8, (G.conv (pa p) ((mG (MG p x_1 (pA p))).mul g)).f x = ∑ x_1 ∈ range 8, (fG p x_1 g).f x -/ rfl
lemma gam_ap (x z) : gam p x z = (pt 1 (pa p) x).f z := s_ap (h.2.2.2.1 p hp).1 z
lemma be_xx (x) : wf (MB p) (gam p x) (gam p x) = KB p x := by
  simp only [MB, KB, wf_sum, C_sum, b_ap (KG_pos h hp _)]; refine sumc fun m _ => ?_
  --> m : ℕ;  x✝ : m < 8  ⊢ ((wf (mG (MG p m (pA p))).b) (gam p x)) (gam p x) = (mG (KG p m)).f x
  refine Eq.trans ?_ ((int_mul ?_).trans (ov_pt (mG (MG p m (pA p))) (2*pa p) x))
  --> ⊢ … = ∫ (x_1 : Space), (mG (MG p m (pA p))).f x_1 * (pt 1 (2 * pa p) x).f x_1
  · simp only [wf_def, b_ap (MG_pos h hp _ _), gam_ap h hp, pt_f, one_mul, ← exp_add]; congr 1; ext; congr 2; /-> ⊢ -pa p * ‖x✝ - x‖ ^ 2 + -pa p * ‖x✝ - x‖ ^ 2 = -(2 * pa p) * ‖x✝ - x‖ ^ 2 -/ ring
  --> ⊢ 0 < (mG (MG p m (pA p))).a + (pt 1 (2 * pa p) x).a
  · exact add_pos_of_nonneg_of_pos (MG_pos h hp _ _) (mul_pos two_pos (h.2.2.2.1 p hp).1)
lemma be_J (x) : wf (MB p) (sig p) (gam p x) = JB p x := by
  simp only [sig, JB, C_sum, map_sum, LinearMap.sum_apply]; refine sumc fun A a => sumc fun k b => ?_
  --> A : ℕ;  a : A < 6;  k : ℕ;  b : k < jn p A
  --> ⊢ ((wf (MB p)) (mG (JG p A k)).s) (gam p x) = ∑ i ∈ range 8, (mG (JT p A k i)).b x
  obtain ⟨j, e⟩ := (h.2.2.2.1 p hp).2.2.2.2.2 A a k b
  --> j : 0 < ja p A k;  e : pb p = 0 ∨ A = pA p
  rw [be_x h hp (g := mG (JG p A k)) j]; refine sumc fun m _ => ?_
  --> m : ℕ;  x✝ : m < 8  ⊢ (fG p m (mG (JG p A k))).b x = (mG (JT p A k m)).b x
  suffices G.mul (mG (MG p m (pA p))) (mG (JG p A k)) = G.mul (mG (MG p m A)) (mG (JG p A k)) by rw [fG, this]; /-> this : (mG (MG p m (pA p))).mul (mG (JG p A k)) = (mG (MG p m A)).mul (mG (JG p A k))  ⊢ (G.conv (pa p) ((mG (MG p m A)).mul (mG (JG p A k)))).b x = (mG (JT p A k m)).b x -/ rfl
  rcases e with e | e; simp [G.mul, mG, MG, AT, e]; /-> e : A = pA p -/ rw [← e]
lemma be_xy (x y) : ∃ w : Space → ℝ, (∀ z, 0 ≤ w z) ∧ HI w (exp (-(pa p/2)*‖x-y‖^2)) ∧ ∀ q < 42, pa q = pa p → HI (fun z => mr q ‖z-R (pA q)‖ * w z) (wf (MB q) (gam q x) (gam q y)) := by
  have a := (h.2.2.2.1 p hp).1
  --> a : 0 < pa p
  refine ⟨_, fun z => ?_, ((hip (gam p x) (gam p y)).mul (Z.p32 (2*pa p/π))).cg (fun _ => rfl) ?_, fun q hq e => (hwf ..).cg (fun z => by simp only [MB_ap h hq, gam, e]; ring) rfl⟩
  --> z : Space  ⊢ 0 ≤ p32 (2 * pa p / π) * ((gam p x) z * (gam p y) z)
  · simp only [gam_ap h hp, pt_f, Z.p32]; /-> ⊢ 0 ≤ 2 * pa p / π * √(2 * pa p / π) * (1 * rexp (-pa p * ‖z - x‖ ^ 2) * (1 * rexp (-pa p * ‖z - y‖ ^ 2))) -/ positivity
  --> ⊢ p32 (2 * pa p / π) * (ip (gam p x)) (gam p y) = rexp (-(pa p / 2) * ‖x - y‖ ^ 2)
  · rw [gam, gam, ip_eq a a]; simp only [G.ov, G.mul, d2_eq, pt_c]; simp only [pt, one_mul]
    --> ⊢ p32 (2 * pa p / π) * (rexp (-(pa p * pa p / (pa p + pa p)) * ‖x - y‖ ^ 2) * p32 (π / (pa p + pa p))) = rexp (-(pa p / 2) * ‖x - y‖ ^ 2)
    rw [mul_left_comm, show π/(pa p+pa p) = 1/(2*pa p/π) by rw [one_div_div, two_mul], p32_inv (by positivity), mul_one]; congr 3; field_simp; /-> ⊢ 2 = 1 + 1 -/ ring
lemma piece (x : Cf) (s : S) : ∑ i, (JB p (x i) - KB p (x i)/2) - wf (MB p) (sig p) (sig p)/2 + (∑ i, wf (MB p) s (gam p (x i)) - wf (MB p) s (sig p) - wf (MB p) s s/2) ≤ ∑ i, ∑ j ∈ Iio i, wf (MB p) (gam p (x i)) (gam p (x j)) := by
  have T := tri (fun i j => wf (MB p) (gam p (x i)) (gam p (x j))) fun _ _ => wf_comm ..
  --> T : ∑ i, ∑ j, ((wf (MB p)) (gam p (x i))) (gam p (x j)) = 2 * ∑ i, ∑ j < i, ((wf (MB p)) (gam p (x i))) (gam p (x j)) + ∑ i, ((wf (MB p)) (gam p (x i))) (gam p (x i))
  have P := be_pos h hp (∑ i, gam p (x i) - sig p - s)
  --> P : 0 ≤ ((wf (MB p)) (∑ i, gam p (x i) - sig p - s)) (∑ i, gam p (x i) - sig p - s)
  generalize ∑ i, ∑ j ∈ Iio i, wf (MB p) (gam p (x i)) (gam p (x j)) = t at T ⊢
  --> t : ℝ
  --> T : ∑ i, ∑ j, ((wf (MB p)) (gam p (x i))) (gam p (x j)) = 2 * t + ∑ i, ((wf (MB p)) (gam p (x i))) (gam p (x i))
  --> ⊢ ∑ i, ((JB p) (x i) - (KB p) (x i) / 2) - ((wf (MB p)) (sig p)) (sig p) / 2 + (∑ i, ((wf (MB p)) s) (gam p (x i)) - ((wf (MB p)) s) (sig p) - ((wf (MB p)) s) s / 2) ≤ t
  simp only [sum_sub_distrib, ← be_J h hp, be_xx h hp, ← sum_div, ← map_sum, ← LinearMap.sum_apply] at T ⊢
  --> T : ((wf (MB p)) (∑ x_1, gam p (x x_1))) (∑ x_1, gam p (x x_1)) = 2 * t + ∑ x_1, (KB p) (x x_1)
  --> ⊢ ((wf (MB p)) (sig p)) (∑ x_1, gam p (x x_1)) - (∑ i, (KB p) (x i)) / 2 - ((wf (MB p)) (sig p)) (sig p) / 2 + (((wf (MB p)) s) (∑ x_1, gam p (x x_1)) - ((wf (MB p)) s) (sig p) - ((wf (MB p)) s) s / 2) ≤ t
  generalize ∑ i, gam p (x i) = u at *
  --> u : S;  P : 0 ≤ ((wf (MB p)) (u - sig p - s)) (u - sig p - s)
  --> T : ((wf (MB p)) u) u = 2 * t + ∑ x_1, (KB p) (x x_1)
  --> ⊢ ((wf (MB p)) (sig p)) u - (∑ i, (KB p) (x i)) / 2 - ((wf (MB p)) (sig p)) (sig p) / 2 + (((wf (MB p)) s) u - ((wf (MB p)) s) (sig p) - ((wf (MB p)) s) s / 2) ≤ t
  simp only [map_sub, LinearMap.sub_apply] at P
  --> P : 0 ≤ ((wf (MB p)) u) u - ((wf (MB p)) (sig p)) u - ((wf (MB p)) s) u - (((wf (MB p)) u) (sig p) - ((wf (MB p)) (sig p)) (sig p) - ((wf (MB p)) s) (sig p)) - (((wf (MB p)) u) s - ((wf (MB p)) (sig p)) s - ((wf (MB p)) s) s)
  linarith [wf_comm (MB p) u s, wf_comm (MB p) u (sig p), wf_comm (MB p) s (sig p)]
end
lemma DJ_eq : ∑ p ∈ range 42, wf (MB p) (sig p) (sig p) = DJ := by
  refine sumc fun p hp => ?_
  --> p : ℕ;  hp : p < 42
  --> ⊢ ((wf (MB p)) (sig p)) (sig p) = ∑ A ∈ range 6, ∑ k ∈ range (jn p A), ∑ B ∈ range 6, ∑ l ∈ range (jn p B), beta p (JG p A k 0) (JG p A k 1) (JG p A k 2) (JG p A k 3) (JG p A k 4) (JG p B l 0) (JG p B l 1) (JG p B l 2) (JG p B l 3) (JG p B l 4)
  nth_rw 1 [sig]; simp only [map_sum, LinearMap.sum_apply]; simp only [sig, map_sum]
  --> ⊢ ∑ x ∈ range 6, ∑ d ∈ range (jn p x), ∑ x_1 ∈ range 6, ∑ x_2 ∈ range (jn p x_1), ((wf (MB p)) (mG (JG p x d)).s) (mG (JG p x_1 x_2)).s = …
  have j := (h.2.2.2.1 p hp).2.2.2.2.2
  --> j : ∀ A < 6, ∀ k < jn p A, 0 < ja p A k ∧ (pb p = 0 ∨ A = pA p)
  exact sumc fun A a => sumc fun k b => sumc fun B c => sumc fun l d => be_g h hp (j A a k b).1 (j B c l d).1
lemma kernel_le (x y) (n : 0 < ‖x-y‖) : ∑ p ∈ range 42, wf (MB p) (gam p x) (gam p y) ≤ 1/‖x-y‖ + 0.0000001 := by
  have a (p) (hp : p < 42) : 0 ≤ pa p/2 := (half_pos (h.2.2.2.1 p hp).1).le
  have r := radial (P := rad 6) (fun s t => ((Low.sum' 6 fun l _ => low (-cw l) (a l (by omega))).add (.sum' 24 fun l _ => low (-pw (18+l)) (a (18+l) (by omega)))).add (low 0.0000001 le_rfl)) (h.2.2.2.2.2.2.1 6 (by omega)) n
  --> r : 0 ≤ ∑ i ∈ range 6, -cw i * rexp (-(pa i / 2) * ‖x - y‖ ^ 2) + ∑ i ∈ range 24, -pw (18 + i) * rexp (-(pa (18 + i) / 2) * ‖x - y‖ ^ 2) + 1e-7 * rexp (-0 * ‖x - y‖ ^ 2) + rz 6 / ‖x - y‖ + hd 6 / ‖x - y‖ ^ 2
  have A : ∑ l ∈ range 24, wf (MB (18+l)) (gam (18+l) x) (gam (18+l) y) ≤ ∑ l ∈ range 24, pw (18+l) * exp (-(pa (18+l)/2)*‖x-y‖^2) := suml fun l hl => by
    --> l : ℕ;  hl : l < 24
    --> ⊢ ((wf (MB (18 + l))) (gam (18 + l) x)) (gam (18 + l) y) ≤ pw (18 + l) * rexp (-(pa (18 + l) / 2) * ‖x - y‖ ^ 2)
    have hp : 18+l < 42 := by omega
    obtain ⟨w, _, i, k⟩ := be_xy h hp x y
    --> w : Space → ℝ;  left✝ : ∀ (z : Space), 0 ≤ w z;  i : HI w (rexp (-(pa (18 + l) / 2) * ‖x - y‖ ^ 2))
    --> k : ∀ q < 42, pa q = pa (18 + l) → HI (fun z => mr q ‖z - R (pA q)‖ * w z) (((wf (MB q)) (gam q x)) (gam q y))
    exact (k _ hp rfl).le (i.mul _) fun z => by simp [mr, (h.2.2.2.1 _ hp).2.2.2.2.1.resolve_left (by omega)]
  have B : ∑ p ∈ range 18, wf (MB p) (gam p x) (gam p y) ≤ ∑ l ∈ range 6, cw l * exp (-(pa l/2)*‖x-y‖^2) := by
    rw [sum2 6 3, sum_comm]; refine suml fun l hl => ?_
    --> l : ℕ;  hl : l < 6
    --> ⊢ ∑ x_1 ∈ range 3, ((wf (MB (6 * x_1 + l))) (gam (6 * x_1 + l) x)) (gam (6 * x_1 + l) y) ≤ …
    obtain ⟨w, w0, i, k⟩ := be_xy h (p := l) (by omega) x y
    --> w : Space → ℝ;  w0 : ∀ (z : Space), 0 ≤ w z;  i : HI w (rexp (-(pa l / 2) * ‖x - y‖ ^ 2))
    --> k : ∀ q < 42, pa q = pa l → HI (fun z => mr q ‖z - R (pA q)‖ * w z) (((wf (MB q)) (gam q x)) (gam q y))
    obtain ⟨H, H'⟩ := h.2.2.2.2.1 l hl
    --> H : ∀ q < 3, pa (6 * q + l) = pa l ∧ 0 < rho q ∧ ∀ i < 20000, ∑ B ∈ range 3, mr (6 * B + l) (max 0 (max (↑i * rho q - dis q B) (dis q B - (↑i + 1) * rho q))) ≤ cw l
    --> H' : ∑ B ∈ range 3, mr (6 * B + l) (20000 * rho B) ≤ cw l
    refine (HI.sum (range 3) fun q hq => k _ (by simp at hq; omega) (H q (mem_range.1 hq)).1).le (i.mul _) fun z => ?_
    --> z : Space  ⊢ ∑ i ∈ range 3, mr (6 * i + l) ‖z - R (pA (6 * i + l))‖ * w z ≤ cw l * w z
    rw [← sum_mul, sumc fun q hq => by rw [show pA (6*q+l) = q by unfold pA; omega]]; refine mul_le_mul_of_nonneg_right ?_ (w0 z)
    --> ⊢ ∑ i ∈ range 3, mr (6 * i + l) ‖z - R i‖ ≤ cw l
    by_cases! c : ∀ q < 3, 20000*rho q ≤ ‖z-R q‖
    --> c : ∀ q < 3, 20000 * rho q ≤ ‖z - R q‖
    · exact (suml fun q hq => mr_mono h (by omega) (by linarith [(H q hq).2.1]) (c q hq)).trans H'
    --> c : ∃ q < 3, ‖z - R q‖ < 20000 * rho q
    obtain ⟨q, hq, c⟩ := c; obtain ⟨_, p, H⟩ := H q hq
    --> q : ℕ;  hq : q < 3;  c : ‖z - R q‖ < 20000 * rho q;  left✝ : pa (6 * q + l) = pa l;  p : 0 < rho q
    --> H : ∀ i < 20000, ∑ B ∈ range 3, mr (6 * B + l) (max 0 (max (↑i * rho q - dis q B) (dis q B - (↑i + 1) * rho q))) ≤ cw l
    have u : 0 ≤ ‖z-R q‖/rho q := by positivity
    refine (suml fun B hB => mr_mono h (by omega) (le_max_left ..) ?_).trans (H _ ((Nat.floor_lt u).2 ((div_lt_iff₀ p).2 (by simpa using c))))
    --> B : ℕ;  hB : B < 3
    --> ⊢ max 0 (max (↑⌊‖z - R q‖ / rho q⌋₊ * rho q - dis q B) (dis q B - (↑⌊‖z - R q‖ / rho q⌋₊ + 1) * rho q)) ≤ ‖z - R B‖
    have u1 := (le_div_iff₀ p).1 (Nat.floor_le u); have u2 := (div_lt_iff₀ p).1 (Nat.lt_floor_add_one (‖z-R q‖/rho q))
    --> u1 : ↑⌊‖z - R q‖ / rho q⌋₊ * rho q ≤ ‖z - R q‖;  u2 : ‖z - R q‖ < (↑⌊‖z - R q‖ / rho q⌋₊ + 1) * rho q
    rw [dis_eq]; refine max_le (norm_nonneg _) (max_le ?_ ?_)
    --> ⊢ ↑⌊‖z - R q‖ / rho q⌋₊ * rho q - ‖R q - R B‖ ≤ ‖z - R B‖
    · linarith [norm_sub_le_norm_sub_add_norm_sub z (R B) (R q), norm_sub_rev (R B) (R q)]
    --> ⊢ ‖R q - R B‖ - (↑⌊‖z - R q‖ / rho q⌋₊ + 1) * rho q ≤ ‖z - R B‖
    · linarith [norm_sub_le_norm_sub_add_norm_sub (R q) z (R B), norm_sub_rev z (R q)]
  rw [sum_range_add _ 18 24]
  --> ⊢ ∑ x_1 ∈ range 18, ((wf (MB x_1)) (gam x_1 x)) (gam x_1 y) + ∑ x_1 ∈ range 24, ((wf (MB (18 + x_1))) (gam (18 + x_1) x)) (gam (18 + x_1) y) ≤ 1 / ‖x - y‖ + 1e-7
  simp only [neg_mul, sum_neg_distrib, zero_mul, neg_zero, exp_zero, show rz 6 = 1 from rfl, h.2.2.2.2.2.2.2.2.2.2.2.2.2.2.2.2.2.2.1, zero_div] at r A B; /-> r : 0 ≤ -∑ x_1 ∈ range 6, cw x_1 * rexp (-(pa x_1 / 2 * ‖x - y‖ ^ 2)) + -∑ x_1 ∈ range 24, pw (18 + x_1) * rexp (-(pa (18 + x_1) / 2 * ‖x - y‖ ^ 2)) + 1e-7 * 1 + 1 / ‖x - y‖ + 0;  A : … ≤ ∑ x_1 ∈ range 24, pw (18 + x_1) * rexp (-(pa (18 + x_1) / 2 * ‖x - y‖ ^ 2));  B : … ≤ ∑ x_1 ∈ range 6, cw x_1 * rexp (-(pa x_1 / 2 * ‖x - y‖ ^ 2)) -/ linarith
lemma ax_x {q} (hq : q < 3) (t x) : ∑ l ∈ range 6, wf (MB (6*q+l)) (vc (na q) (ax (6*q+l)) t) (gam (6*q+l) x) = ∑ a ∈ range (na q), t a * fA q a x := by
  simp only [vc_l, ax, fA, fS, C_sum, C_smul]; rw [sum_comm]; sx; rw [← mul_sum]; congr 1
  --> ⊢ ∑ i ∈ range 6, ∑ i_1 ∈ range (ns (6 * q + i)), FC (6 * q + i) x✝ i_1 * ((wf (MB (6 * q + i))) (mG (XG (6 * q + i) i_1)).s) (gam (6 * q + i) x) = ∑ x_1 ∈ range 6, ∑ x_2 ∈ range (ns (6 * q + x_1)), FC (6 * q + x_1) x✝ x_2 * ∑ i ∈ range 8, (fG (6 * q + x_1) i (mG (XG (6 * q + x_1) x_2))).b x
  exact sumc fun l _ => sumc fun s _ => by rw [be_x h (by omega) (g := mG (XG (6*q+l) s)) (h.2.2.2.2.2.2.2.2.2.1 (6*q+l) (by omega)).1]
lemma ax_q {p} (hp : p < 18) (n t) : wf (MB p) (vc n (ax p) t) (vc n (ax p) t) = qf n t (NP p) := by
  have e (s t) : wf (MB p) (mG (XG p s)).s (mG (XG p t)).s = AG p s t := be_g h (by omega) (h.2.2.2.2.2.2.2.2.2.1 p hp).1 (h.2.2.2.2.2.2.2.2.2.1 p hp).1
  rw [vc_q]; simp only [ax, vc_l]; simp only [vc_r, e]; /-> ⊢ (qf n t fun i j => ∑ x ∈ range (ns p), FC p i x * ∑ x_1 ∈ range (ns p), FC p j x_1 * AG p x x_1) = qf n t (NP p) -/ rfl
def VB : Cb := ∑ p ∈ range 42, (JB p - (1/2:ℝ) • KB p)
omit h in lemma VB_ap (x) : VB x = ∑ p ∈ range 42, (JB p x - KB p x/2) := by rw [VB, C_sum]; sx; simp; /-> x✝ : ℕ  ⊢ 2⁻¹ * (KB x✝) x = (KB x✝) x / 2 -/ ring
def cA (q a : ℕ) := ∑ l ∈ range 6, wf (MB (6*q+l)) (ax (6*q+l) a) (sig (6*q+l))
lemma onsager (x : Cf) (n : ∀ i j, j < i → 0 < ‖x i - x j‖) : ∑ i, VB (x i) - DJ/2 + 1/2 * ∑ q ∈ range 3, ∑ a ∈ range (na q), (∑ i, fA q a (x i) - cA q a)^2 ≤ ∑ i, ∑ j ∈ Iio i, 1/‖x i - x j‖ + 0.0000378 := by
  let X (p) := ∑ i, ∑ j ∈ Iio i, wf (MB p) (gam p (x i)) (gam p (x j)) - (∑ i, (JB p (x i) - KB p (x i)/2) - wf (MB p) (sig p) (sig p)/2)
  have A : 1/2 * ∑ q ∈ range 3, ∑ a ∈ range (na q), (∑ i, fA q a (x i) - cA q a)^2 ≤ ∑ p ∈ range 42, X p := by
    rw [sum_range_add _ 18 24, sum2 6 3, mul_sum]; refine le_add_of_le_of_nonneg (suml fun q hq => ?_) (sum_nonneg fun l hl => sub_nonneg.2 ?_)
    swap; /-> l : ℕ;  hl : l ∈ range 24  ⊢ ∑ i, ((JB (18 + l)) (x i) - (KB (18 + l)) (x i) / 2) - ((wf (MB (18 + l))) (sig (18 + l))) (sig (18 + l)) / 2 ≤ ∑ i, ∑ j < i, ((wf (MB (18 + l))) (gam (18 + l) (x i))) (gam (18 + l) (x j)) -/ simpa using piece h (p := 18+l) (by simp at hl; omega) x 0
    --> q : ℕ;  hq : q < 3
    --> ⊢ 1 / 2 * ∑ a ∈ range (na q), (∑ i, (fA q a) (x i) - cA q a) ^ 2 ≤ ∑ l ∈ range 6, X (6 * q + l)
    let t (a) := ∑ i, fA q a (x i) - cA q a
    refine le_trans ?_ (suml fun l hl => le_sub_iff_add_le'.2 (piece h (by omega) x (vc (na q) (ax (6*q+l)) t)))
    --> ⊢ … ≤ ∑ i ∈ range 6, (∑ i_1, ((wf (MB (6 * q + i))) (vc (na q) (ax (6 * q + i)) t)) (gam (6 * q + i) (x i_1)) - ((wf (MB (6 * q + i))) (vc (na q) (ax (6 * q + i)) t)) (sig (6 * q + i)) - ((wf (MB (6 * q + i))) (vc (na q) (ax (6 * q + i)) t)) (vc (na q) (ax (6 * q + i)) t) / 2)
    have P : 0 ≤ qf _ t _ := (h.2.2.2.2.2.2.2.2.2.2.1 q hq).2.2 t
    --> P : 0 ≤ qf (na q) t fun a b => (if a = b then 1 else 0) - ∑ l ∈ range 6, NP (6 * q + l) a b
    simp only [qf_sub, qf_dg, qf_sum, one_mul] at P
    --> P : 0 ≤ ∑ x ∈ range (na q), t x ^ 2 - ∑ k ∈ range 6, qf (na q) t (NP (6 * q + k))
    rw [sum_sub_distrib, sum_sub_distrib, ← sum_div, sumc fun l (_ : l < 6) => ax_q h (p := 6*q+l) (by omega) (na q) t, sum_comm]; simp only [ax_x h hq]; simp only [vc_l]
    --> ⊢ … ≤ ∑ x_1, ∑ a ∈ range (na q), t a * (fA q a) (x x_1) - ∑ x ∈ range 6, ∑ i ∈ range (na q), t i * ((wf (MB (6 * q + x))) (ax (6 * q + x) i)) (sig (6 * q + x)) - (∑ i ∈ range 6, qf (na q) t (NP (6 * q + i))) / 2
    rw [sum_comm, sum_comm (s := range 6), ← sum_sub_distrib]; simp only [← mul_sum, ← mul_sub]
    --> ⊢ … ≤ ∑ x_1 ∈ range (na q), t x_1 * (∑ i, (fA q x_1) (x i) - ∑ i ∈ range 6, ((wf (MB (6 * q + i))) (ax (6 * q + i) x_1)) (sig (6 * q + i))) - …
    change 1/2 * ∑ a ∈ _, t a^2 ≤ ∑ a ∈ _, t a * t a - _; simp only [← sq]; /-> ⊢ 1 / 2 * ∑ a ∈ range (na q), t a ^ 2 ≤ ∑ a ∈ range (na q), t a ^ 2 - … -/ linarith
  have B := sum_le_sum fun i (_ : i ∈ univ) => sum_le_sum fun j (hj : j ∈ Iio i) => kernel_le h (x i) (x j) (n i j (mem_Iio.1 hj))
  --> B : ∑ i, ∑ i_1 < i, ∑ p ∈ range 42, ((wf (MB p)) (gam p (x i))) (gam p (x i_1)) ≤ ∑ i, ∑ i_1 < i, (1 / ‖x i - x i_1‖ + 1e-7)
  have C : ∑ i : Fin 28, ∑ j ∈ Iio i, (0.0000001:ℝ) = 0.0000378 := by simp only [sum_const, Fin.card_Iio, ← sum_smul]; rw [show ∑ i : Fin 28, i.val = 378 by decide]; /-> ⊢ 378 • 1e-7 = 378e-7 -/ norm_num
  simp only [sum_add_distrib, C] at B
  --> B : … ≤ ∑ x_1, ∑ x_2 < x_1, 1 / ‖x x_1 - x x_2‖ + 378e-7
  simp only [X] at A; rw [sum_sub_distrib, sum_sub_distrib, ← sum_div, DJ_eq h] at A
  --> A : … ≤ ∑ x_1 ∈ range 42, ∑ i, ∑ j < i, ((wf (MB x_1)) (gam x_1 (x i))) (gam x_1 (x j)) - (∑ x_1 ∈ range 42, ∑ i, ((JB x_1) (x i) - (KB x_1) (x i) / 2) - DJ / 2)
  simp only [sum_comm (s := range 42), ← VB_ap] at A; /-> A : … ≤ ∑ x_1, ∑ y < x_1, ∑ x_2 ∈ range 42, ((wf (MB x_2)) (gam x_2 (x x_1))) (gam x_2 (x y)) - (∑ x_1, VB (x x_1) - DJ / 2) -/ linarith
lemma crude {q} (hq : q < 3) (x r t) : 0 ≤ (∑ l ∈ range 6, tau (6*q+l) * KB (6*q+l) x) * (r*r) + 2*r*∑ a ∈ range (na q), t a * fA q a x + qf (na q) t (NT q) := by
  unfold NT; simp only [div_eq_inv_mul, qf_sum, qf_mul]
  --> ⊢ 0 ≤ … + ∑ x ∈ range 6, (tau (6 * q + x))⁻¹ * qf (na q) t (NP (6 * q + x))
  rw [← ax_x h hq, sum_mul, mul_sum, ← sum_add_distrib, ← sum_add_distrib]; refine sum_nonneg fun l hl => ?_
  --> l : ℕ;  hl : l ∈ range 6
  --> ⊢ 0 ≤ … * (r * r) + 2 * r * ((wf (MB (6 * q + l))) (vc (na q) (ax (6 * q + l)) t)) (gam (6 * q + l) x) + (tau (6 * q + l))⁻¹ * qf (na q) t (NP (6 * q + l))
  have a : 6*q+l < 18 := by simp at hl; /-> hl : l < 6 -/ omega
  generalize 6*q+l = p at a; have hp : p < 42 := by omega
  --> p : ℕ;  a : p < 18
  --> ⊢ 0 ≤ tau p * (KB p) x * (r * r) + 2 * r * ((wf (MB p)) (vc (na q) (ax p) t)) (gam p x) + (tau p)⁻¹ * qf (na q) t (NP p)
  have P := be_pos h hp ((tau p*r) • gam p x + vc (na q) (ax p) t)
  --> P : 0 ≤ ((wf (MB p)) ((tau p * r) • gam p x + vc (na q) (ax p) t)) ((tau p * r) • gam p x + vc (na q) (ax p) t)
  simp only [map_add, map_smul, LinearMap.add_apply, LinearMap.smul_apply, smul_eq_mul, be_xx h hp, ax_q h a, wf_comm _ (gam p x) (vc ..)] at P
  --> P : 0 ≤ tau p * r * (tau p * r * (KB p) x + ((wf (MB p)) (vc (na q) (ax p) t)) (gam p x)) + (tau p * r * ((wf (MB p)) (vc (na q) (ax p) t)) (gam p x) + qf (na q) t (NP p))
  have T := (h.2.2.2.1 p hp).2.2.2.1
  --> T : 0 < tau p
  exact (div_nonneg P T.le).trans_eq (by field_simp; /-> ⊢ tau p * r * (tau p * r * (KB p) x + …) + (tau p * r * ((wf (MB p)) (vc (na q) (ax p) t)) (gam p x) + qf (na q) t (NP p)) = tau p * r * (tau p * r * (KB p) x + ((wf (MB p)) (vc (na q) (ax p) t)) (gam p x) * 2) + qf (na q) t (NP p) -/ ring)
lemma potl (u : S) : ∑ g ∈ range 13, wf (UB id g) u u + (∑ A ∈ range 6, u0 A) * ip u u + ∑ A ∈ range 6, RR A 0 * nu (R A) (sm u u) - wf VB u u ≤ 4*(∑ A ∈ range 6, hd A)*kf u u := by
  let W (A) : Cb := ∑ p ∈ range 42, (∑ k ∈ range (jn p A), ∑ m ∈ range 8, (mG (JT p A k m)).b + if pA p = A then (-1/2:ℝ) • KB p else 0) + ∑ g ∈ range 13, ∑ k ∈ range (un g), (if uA g k = A then (-uc g k) • (mG (UG g k)).b else 0) + (-u0 A) • 1
  have ia (c : Prop) [Decidable c] (f : Cb) (x) : (if c then f else 0) x = if c then f x else 0 := by split_ifs <;> rfl
  have U (g) (a : g < 13) := h.2.2.2.2.2.1.1 g (by omega)
  --> U : ∀ g < 13, ∀ k < un g, 0 ≤ ua g k ∧ uA g k < 6
  have H : ∀ A < 6, RR A 0 * nu (R A) (sm u u) - wf (W A) u u ≤ 4*hd A*kf u u := fun A a => by
    --> A : ℕ;  a : A < 6  ⊢ RR A 0 * (nu (R A)) (sm u u) - ((wf (W A)) u) u ≤ 4 * hd A * (kf u) u
    refine hardy (R A) u (W := fun x => RR A 0/‖x-R A‖ - W A x) (h.2.2.2.2.2.2.1 A (by omega)).1 ((((hnu _ _).mul _).sub (hwf ..)).cg (fun x => by rw [sm_apply]; ring) rfl) fun x n => ?_
    --> x : Space;  n : 0 < ‖x - R A‖  ⊢ RR A 0 / ‖x - R A‖ - (W A) x ≤ hd A / ‖x - R A‖ ^ 2
    have L (s t) : Low s t _ _ := ((Low.sum' 42 fun p hp => (Low.sum' _ fun k hk => .sum 8 fun m => low (JT p A k m 0) (JT_pos h hp m a hk)).add (.ite (pA p = A) (.sum 8 fun m => low (-KG p m 0/2) (KG_pos h hp m)))).add (.sum' 13 fun g hg => .sum' _ fun k hk => .ite (uA g k = A) (low (-uc g k) (U g hg k hk).1))).add (low (-u0 A) le_rfl)
    have r := fun f (k : ∀ s t, Low s t (rad A s t) f) => radial k (h.2.2.2.2.2.2.1 A (by omega)) n
    --> r : ∀ (f : ℝ → ℝ), (∀ (s t : ℝ), Low s t (rad A s t) f) → 0 ≤ f (‖x - R A‖ ^ 2) + rz A / ‖x - R A‖ + hd A / ‖x - R A‖ ^ 2
    unfold rad at r; simp only [if_pos a, rz] at r
    --> r : ∀ (f : ℝ → ℝ), (∀ (s t : ℝ), Low s t (fun n => (∑ p ∈ range 42, (∑ k ∈ range (jn p A), ∑ m ∈ range 8, tc (JT p A k m 0) (JT p A k m 1) s t n + if pA p = A then ∑ m ∈ range 8, tc (-KG p m 0 / 2) (KG p m 1) s t n else 0) + ∑ g ∈ range 13, ∑ k ∈ range (un g), if uA g k = A then tc (-uc g k) (ua g k) s t n else 0) + tc (-u0 A) 0 s t n) f) → 0 ≤ f (‖x - R A‖ ^ 2) + -RR A 0 / ‖x - R A‖ + hd A / ‖x - R A‖ ^ 2
    suffices 0 ≤ W A x + -RR A 0/‖x-R A‖ + hd A/‖x-R A‖^2 by rw [neg_div] at this; /-> this : 0 ≤ (W A) x + -(RR A 0 / ‖x - R A‖) + hd A / ‖x - R A‖ ^ 2 -/ linarith
    refine (r _ L).trans_eq ?_; simp only [W, BoundedContinuousFunction.add_apply, C_sum, ia, C_smul]; congr 3
    swap; /-> ⊢ -u0 A * rexp (-0 * ‖x - R A‖ ^ 2) = -u0 A * 1 x -/ simp
    congr 1
    --> ⊢ ∑ i ∈ range 42, (∑ i_1 ∈ range (jn i A), ∑ i_2 ∈ range 8, JT i A i_1 i_2 0 * rexp (-(mG (JT i A i_1 i_2)).a * ‖x - R A‖ ^ 2) + if pA i = A then ∑ i_1 ∈ range 8, -KG i i_1 0 / 2 * rexp (-(mG (KG i i_1)).a * ‖x - R A‖ ^ 2) else 0) = ∑ x_1 ∈ range 42, (∑ x_2 ∈ range (jn x_1 A), ∑ i ∈ range 8, (mG (JT x_1 A x_2 i)).b x + if pA x_1 = A then -1 / 2 * (KB x_1) x else 0)
    · refine sumc fun p hp => ?_; congr 1
      --> p : ℕ;  hp : p < 42
      --> ⊢ ∑ i ∈ range (jn p A), ∑ i_1 ∈ range 8, JT p A i i_1 0 * rexp (-(mG (JT p A i i_1)).a * ‖x - R A‖ ^ 2) = ∑ x_1 ∈ range (jn p A), ∑ i ∈ range 8, (mG (JT p A x_1 i)).b x
      · refine sumc fun k hk => sumc fun m _ => ?_
        --> k : ℕ;  hk : k < jn p A;  m : ℕ;  x✝ : m < 8
        --> ⊢ JT p A k m 0 * rexp (-(mG (JT p A k m)).a * ‖x - R A‖ ^ 2) = (mG (JT p A k m)).b x
        rw [b_ap (JT_pos h hp m a hk), ← AT_f]; congr 1
        --> ⊢ mG (AT (JT p A k m 0) (mG (JT p A k m)).a A) = mG (JT p A k m)
        have : ((m:ℝ)+1)*pb p + ja p A k ≠ 0 := (add_pos_of_nonneg_of_pos (MG_pos h hp m A) ((h.2.2.2.1 p hp).2.2.2.2.2 A a k hk).1).ne'
        have e (x : ℝ) : x = (((m:ℝ)+1)*pb p*x + ja p A k*x)/(((m:ℝ)+1)*pb p + ja p A k) := by rw [eq_div_iff this]; /-> ⊢ x * ((↑m + 1) * pb p + ja p A k) = (↑m + 1) * pb p * x + ja p A k * x -/ ring
        rw [mG, mG, G.mk.injEq]; exact ⟨rfl, rfl, e _, e _, e _⟩
      --> p : ℕ;  hp : p < 42
      --> ⊢ (if pA p = A then ∑ i ∈ range 8, -KG p i 0 / 2 * rexp (-(mG (KG p i)).a * ‖x - R A‖ ^ 2) else 0) = if pA p = A then -1 / 2 * (KB p) x else 0
      · split_ifs with e; swap; /-> e : ¬pA p = A  ⊢ 0 = 0 -/ rfl
        --> e : pA p = A
        --> ⊢ ∑ i ∈ range 8, -KG p i 0 / 2 * rexp (-(mG (KG p i)).a * ‖x - R A‖ ^ 2) = -1 / 2 * (KB p) x
        rw [KB, C_sum, mul_sum]; refine sumc fun m _ => ?_
        --> m : ℕ;  x✝ : m < 8
        --> ⊢ -KG p m 0 / 2 * rexp (-(mG (KG p m)).a * ‖x - R A‖ ^ 2) = -1 / 2 * (mG (KG p m)).b x
        rw [b_ap (KG_pos h hp m), ← e]; show _ = -1/2*(KG p m 0*exp (-(mG (KG p m)).a*‖x-R (pA p)‖^2)); /-> ⊢ -KG p m 0 / 2 * rexp (-(mG (KG p m)).a * ‖x - R (pA p)‖ ^ 2) = -1 / 2 * (KG p m 0 * rexp (-(mG (KG p m)).a * ‖x - R (pA p)‖ ^ 2)) -/ ring
    --> ⊢ (∑ i ∈ range 13, ∑ i_1 ∈ range (un i), if uA i i_1 = A then -uc i i_1 * rexp (-ua i i_1 * ‖x - R A‖ ^ 2) else 0) = ∑ x_1 ∈ range 13, ∑ x_2 ∈ range (un x_1), if uA x_1 x_2 = A then -uc x_1 x_2 * (mG (UG x_1 x_2)).b x else 0
    · refine sumc fun g hg => sumc fun k hk => ?_; split_ifs with e; swap; /-> g : ℕ;  hg : g < 13;  k : ℕ;  hk : k < un g;  e : ¬uA g k = A  ⊢ 0 = 0 -/ rfl
      --> g : ℕ;  hg : g < 13;  k : ℕ;  hk : k < un g;  e : uA g k = A
      --> ⊢ -uc g k * rexp (-ua g k * ‖x - R A‖ ^ 2) = -uc g k * (mG (UG g k)).b x
      rw [b_ap (g := mG (UG g k)) (U g hg k hk).1]; unfold UG; /-> ⊢ -uc g k * rexp (-ua g k * ‖x - R A‖ ^ 2) = -uc g k * (mG fun t => AT 1 (ua g k) (uA g k) t).f x -/ rw [AT_f, e, one_mul]
  have e : ∑ A ∈ range 6, W A = VB - ∑ g ∈ range 13, UB id g - (∑ A ∈ range 6, u0 A) • 1 := by
    simp only [W]; rw [sum_add_distrib, sum_add_distrib, sub_eq_add_neg, sub_eq_add_neg]; congr 1; congr 1
    --> ⊢ ∑ x ∈ range 6, ∑ p ∈ range 42, (∑ k ∈ range (jn p x), ∑ m ∈ range 8, (mG (JT p x k m)).b + if pA p = x then (-1 / 2) • KB p else 0) = VB
    · rw [sum_comm, VB]; refine sum_congr rfl fun p _ => ?_; rw [sum_add_distrib, sum_ite_eq, if_pos (by simp [pA]), JB]; /-> p : ℕ;  x✝ : p ∈ range 42  ⊢ ∑ x ∈ range 6, … + (-1 / 2) • KB p = ∑ A ∈ range 6, ∑ k ∈ range (jn p A), ∑ m ∈ range 8, (mG (JT p A k m)).b - (1 / 2) • KB p -/ module
    --> ⊢ (∑ x ∈ range 6, ∑ g ∈ range 13, ∑ k ∈ range (un g), if uA g k = x then -uc g k • (mG (UG g k)).b else 0) = -∑ g ∈ range 13, UB id g
    · rw [sum_comm, ← sum_neg_distrib]; refine sum_congr rfl fun g hg => ?_
      --> g : ℕ;  hg : g ∈ range 13
      --> ⊢ (∑ x ∈ range 6, ∑ k ∈ range (un g), if uA g k = x then -uc g k • (mG (UG g k)).b else 0) = -UB id g
      rw [sum_comm, UB, ← sum_neg_distrib]; /-> ⊢ (∑ y ∈ range (un g), ∑ x ∈ range 6, if uA g y = x then -uc g y • (mG (UG g y)).b else 0) = ∑ x ∈ range (un g), -(id (uc g x) • (mG (UG g x)).b) -/ exact sum_congr rfl fun k hk => by simp [(U g (mem_range.1 hg) k (mem_range.1 hk)).2]; /-> k : ℕ;  hk : k ∈ range (un g)  ⊢ -uc g k • (mG (UG g k)).b = -(uc g k • (mG (UG g k)).b) -/ module
    --> ⊢ ∑ x ∈ range 6, -u0 x • 1 = -((∑ A ∈ range 6, u0 A) • 1)
    · ext; /-> x✝ : Space  ⊢ (∑ x ∈ range 6, -u0 x • 1) x✝ = (-((∑ A ∈ range 6, u0 A) • 1)) x✝ -/ simp
  have H := suml H
  --> H : ∑ i ∈ range 6, (RR i 0 * (nu (R i)) (sm u u) - ((wf (W i)) u) u) ≤ ∑ i ∈ range 6, 4 * hd i * (kf u) u
  rw [sum_sub_distrib, ← wf_sum, e, ← sum_mul, ← mul_sum, wf_def, ((((hwf VB u u).sub (hwf (∑ g ∈ range 13, UB id g) u u)).sub ((hip u u).mul (∑ A ∈ range 6, u0 A))).cg (fun x => by simp; ring) rfl).e, wf_sum] at H
  --> H : ∑ x ∈ range 6, RR x 0 * (nu (R x)) (sm u u) - (((wf VB) u) u - ∑ i ∈ range 13, ((wf (UB id i)) u) u - (∑ A ∈ range 6, u0 A) * (ip u) u) ≤ (4 * ∑ i ∈ range 6, hd i) * (kf u) u
  linarith
end

end Z
namespace Z
open MeasureTheory Finset Real
open G Numerics
lemma energy_eq (f) : (molecule 28 14 nuclei).energy f = ∫ x, (kinetic (fun _ => 1) f x + Pot (RR · 0) R EN x * f x^2) := by
  have e : nuclei = [(3, R 2), (7, R 1), (14, R 0), (1, R 3), (1, R 4), (1, R 5)] := rfl
  have (x : Cf) : coulomb nuclei x + nuclearRepulsion nuclei = Pot (RR · 0) R EN x := by
    rw [e, coulomb, Pot]; congr 1
    --> ⊢ ∑ i, (∑ j < i, 1 / ‖x i - x j‖ - (List.map (fun n => n.1 / ‖x i - n.2‖) [(3, R 2), (7, R 1), (14, R 0), (1, R 3), (1, R 4), (1, R 5)]).sum) = ∑ i, (∑ j < i, 1 / ‖x i - x j‖ - ∑ A ∈ range 6, RR A 0 / ‖x i - R A‖)
    · sx; congr 1; simp [sum_range_succ, RR]; /-> x✝ : Fin 28  ⊢ 3 / ‖x x✝ - R 2‖ + (7 / ‖x x✝ - R 1‖ + (14 / ‖x x✝ - R 0‖ + (‖x x✝ - R 3‖⁻¹ + (‖x x✝ - R 4‖⁻¹ + ‖x x✝ - R 5‖⁻¹)))) = 14 / ‖x x✝ - R 0‖ + 7 / ‖x x✝ - R 1‖ + 3 / ‖x x✝ - R 2‖ + ‖x x✝ - R 3‖⁻¹ + ‖x x✝ - R 4‖⁻¹ + ‖x x✝ - R 5‖⁻¹ -/ ring
    --> ⊢ nuclearRepulsion [(3, R 2), (7, R 1), (14, R 0), (1, R 3), (1, R 4), (1, R 5)] = EN
    · simp [nuclearRepulsion, EN, dis_eq]; ring
  simp only [Particles.energy, molecule, this]
def hg (i) := (mG (HG i)).s
lemma sym2 (n) (f : ℕ → ℕ → ℝ) : ∑ a ∈ range n, ∑ b ∈ range n, f a b = ∑ a ∈ range n, ∑ b ∈ range (a+1), ((if a = b then 1 else 2 : ℕ) : ℝ) * ((f a b + f b a)/2) := by
  induction n with
  --> ⊢ ∑ a ∈ range 0, ∑ b ∈ range 0, f a b = ∑ a ∈ range 0, …
  | zero => simp
  | succ n ih =>
    --> ih : ∑ a ∈ range n, ∑ b ∈ range n, f a b = ∑ a ∈ range n, ∑ b ∈ range (a + 1), ↑(if a = b then 1 else 2) * ((f a b + f b a) / 2)
    --> ⊢ ∑ a ∈ range (n + 1), ∑ b ∈ range (n + 1), f a b = ∑ a ∈ range (n + 1), …
    conv_rhs => rw [sum_range_succ, ← ih, sum_range_succ]; arg 2; arg 1; rw [sumc (g := fun b => f n b + f b n) fun b h => by simp [h.ne']; /-> b : ℕ;  h : b < n  ⊢ 2 * ((f n b + f b n) / 2) = f n b + f b n -/ ring]
    --> ⊢ … = ∑ a ∈ range n, ∑ b ∈ range n, f a b + (∑ i ∈ range n, (f n i + f i n) + ↑(if n = n then 1 else 2) * ((f n n + f n n) / 2))
    simp [sum_range_succ, sum_add_distrib]; /-> ⊢ ∑ x ∈ range n, ∑ b ∈ range n, f x b + ∑ b ∈ range n, f n b + (∑ x ∈ range n, f x n + f n n) = ∑ x ∈ range n, ∑ b ∈ range n, f x b + (∑ b ∈ range n, f n b + ∑ x ∈ range n, f x n + f n n) -/ ring
lemma upper (h : Facts) {b : ℝ} (H : ∀ P : St, b ≤ (molecule 28 14 nuclei).energy P.f) : b ≤ EU := by
  have p (a) (l : a < hn) : 0 < (mG (HG a)).a := h.1 a l
  have I (c d) : ip (vc hn hg c) (vc hn hg d) = ∑ a ∈ range hn, c a * ∑ b ∈ range hn, d b * HS a b := by
    rw [vc_l]; refine sumc fun a x => ?_; rw [vc_r]; congr 1; /-> a : ℕ;  x : a < hn  ⊢ ∑ i ∈ range hn, d i * (ip (hg a)) (hg i) = ∑ b ∈ range hn, d b * HS a b -/ exact sumc fun b y => congrArg _ (ip_eq (p a x) (p b y))
  let v (i) := vc hn hg (GS i)
  have vn (i) : ip (v i) (v i) = GN i := I ..
  have ve (i) (w) : ip (v i) w = ip (vc hn hg (HC i)) w - ∑ k ∈ range i, ip (vc hn hg (HC i)) (v k)/GN k * ip (v k) w := by
    have : GS i = fun c => HC i c - ∑ k ∈ range i, ip (vc hn hg (HC i)) (v k)/GN k * GS k c := by ext c; rw [GS]; simp only [fun k => ip_comm (vc hn hg (HC i)) (v k)]; /-> c : ℕ  ⊢ HC i c - ∑ k ∈ range i, ((∑ a ∈ range hn, GS k a * ∑ b ∈ range hn, HC i b * HS a b) / ∑ a ∈ range hn, GS k a * ∑ b ∈ range hn, GS k b * HS a b) * GS k c = HC i c - ∑ x ∈ range i, (ip (v x)) (vc hn hg (HC i)) / GN x * GS x c -/ simp only [v, I, GN]
    have d (c) : ip (vc hn hg c) w = dt hn (fun a => ip (hg a) w) c := vc_l ..
    simp only [v, d]; rw [this]; /-> ⊢ (dt hn (fun a => (ip (hg a)) w) fun c => HC i c - ∑ k ∈ range i, (ip (vc hn hg (HC i))) (v k) / GN k * GS k c) = dt hn (fun a => (ip (hg a)) w) (HC i) - ∑ x ∈ range i, (ip (vc hn hg (HC i))) (vc hn hg (GS x)) / GN x * dt hn (fun a => (ip (hg a)) w) (GS x) -/ simp only [dt_sub, dt_sum, dt_mul, v]
  have vo (i) : i < 14 → ∀ j < i, ip (v i) (v j) = 0 := by
    induction i using Nat.strong_induction_on with | _ i ih => ?_
    --> ih : ∀ m < i, m < 14 → ∀ j < m, (ip (v m)) (v j) = 0
    intro a j l; rw [ve, sum_eq_single_of_mem j (mem_range.2 l), vn, div_mul_cancel₀ _ (h.2.1 j (by omega)).ne', sub_self]
    --> a : i < 14;  j : ℕ;  l : j < i
    --> ⊢ ∀ b ∈ range i, b ≠ j → (ip (vc hn hg (HC i))) (v b) / GN b * (ip (v b)) (v j) = 0
    intro k hk n; rw [mem_range] at hk; apply mul_eq_zero_of_right
    --> k : ℕ;  hk : k < i;  n : k ≠ j  ⊢ (ip (v k)) (v j) = 0
    rcases n.lt_or_gt with n | n; rw [ip_comm]; /-> n : k < j  ⊢ (ip (v j)) (v k) = 0 -/ exacts [ih j l (by omega) k n, ih k hk (by omega) j n]
  let o (i) := vc hn hg (HO i)
  have oo (i j) (a : i < 14) (b : j < 14) : ip (o i) (o j) = if i = j then 1 else 0 := by
    have this (i : ℕ) : o i = (1/√(GN i)) • v i := by simp only [o, v, vc, HO, smul_sum, mul_smul]
    simp only [this, map_smul, LinearMap.smul_apply, smul_eq_mul]
    --> ⊢ 1 / √(GN j) * (1 / √(GN i) * (ip (v i)) (v j)) = if i = j then 1 else 0
    rcases lt_trichotomy i j with l | rfl | l
    --> l : i < j
    · rw [ip_comm, vo j b i l]; /-> ⊢ 1 / √(GN j) * (1 / √(GN i) * 0) = if i = j then 1 else 0 -/ simp [l.ne]
    --> b : i < 14  ⊢ 1 / √(GN i) * (1 / √(GN i) * (ip (v i)) (v i)) = if i = i then 1 else 0
    · have := h.2.1 i a; rw [vn, if_pos rfl]; field_simp; /-> this : 0 < GN i  ⊢ GN i = √(GN i) ^ 2 -/ rw [sq_sqrt this.le]
    --> l : j < i
    · rw [vo i a j l]; simp [l.ne']
  simp only [energy_eq] at H
  --> H : ∀ (P : St), b ≤ ∫ (x : Fin 28 → Space), kinetic (fun x => 1) P.f x + Pot (fun x => RR x 0) R EN x * P.f x ^ 2
  refine (slater (fun i => o (i.val%14)) (fun i j e => by rw [oo _ _ (by omega) (by omega)]; exact if_congr (by omega) rfl rfl) _ _ _ H).trans_eq ?_
  --> ⊢ ∑ i, ((kf (o (↑i % 14))) (o (↑i % 14)) / 2 - ∑ A ∈ range 6, RR A 0 * (nu (R A)) (sm (o (↑i % 14)) (o (↑i % 14)))) + (∑ i, ∑ j, ((eri (sm (o (↑i % 14)) (o (↑i % 14)))) (sm (o (↑j % 14)) (o (↑j % 14))) - if ↑i < 14 ↔ ↑j < 14 then (eri (sm (o (↑i % 14)) (o (↑j % 14)))) (sm (o (↑j % 14)) (o (↑i % 14))) else 0)) / 2 + EN = EU
  have s2 (f : ℕ → ℝ) : ∑ i : Fin 28, f i = ∑ i ∈ range 14, (f i + f (14+i)) := by rw [← sum_range, sum_range_add _ 14 14, sum_add_distrib]
  let P (a b) := sm (hg a) (hg b)
  have Pe (a b) (x : a < hn) (y : b < hn) : P a b = (G.mul (mG (HG a)) (mG (HG b))).s := by
    have q := add_pos (p a x) (p b y); ext z; rw [s_ap (g := G.mul ..) q, mul_f q, ← s_ap (p a x), ← s_ap (p b y)]; /-> q : 0 < (mG (HG a)).a + (mG (HG b)).a;  z : Space  ⊢ (P a b) z = (mG (HG a)).s z * (mG (HG b)).s z -/ rfl
  have Ps (a b) : P a b = P b a := by ext; /-> x✝ : Space  ⊢ (P a b) x✝ = (P b a) x✝ -/ exact mul_comm ..
  have X (L : S →ₗ[ℝ] ℝ) (i j) : L (sm (o i) (o j)) = ∑ a ∈ range hn, ∑ b ∈ range hn, HO i a * HO j b * L (P a b) := by
    have : sm (o i) (o j) = ∑ a ∈ range hn, ∑ b ∈ range hn, (HO i a * HO j b) • P a b := by ext; simp [o, vc, P, sum_mul_sum]; sx; /-> x✝² : Space  ⊢ HO i x✝¹ * (hg x✝¹) x✝² * (HO j x✝ * (hg x✝) x✝²) = HO i x✝¹ * HO j x✝ * ((hg x✝¹) x✝² * (hg x✝) x✝²) -/ ring
    simp [this]
  rw [EU]; congr 2
  --> ⊢ … = 2 * ∑ a ∈ range hn, ∑ b ∈ range hn, HD a b * (Numerics.kin (HG a 0) (HG a 1) (HG a 2) (HG a 3) (HG a 4) (HG b 0) (HG b 1) (HG b 2) (HG b 3) (HG b 4) / 2 - ∑ A ∈ range 6, RR A 0 * (2 * π * HP a b 0 / HP a b 1 * F0 (HP a b 1 * Numerics.d2 (HP a b 0) (HP a b 1) (HP a b 2) (HP a b 3) (HP a b 4) (RR A 0) (RR A 1) (RR A 2) (RR A 3) (RR A 4))))
  · rw [s2 fun i => kf (o (i%14)) (o (i%14))/2 - ∑ A ∈ range 6, RR A 0 * nu (R A) (sm (o (i%14)) (o (i%14)))]
    --> ⊢ ∑ i ∈ range 14, ((kf (o (i % 14))) (o (i % 14)) / 2 - ∑ A ∈ range 6, RR A 0 * (nu (R A)) (sm (o (i % 14)) (o (i % 14))) + ((kf (o ((14 + i) % 14))) (o ((14 + i) % 14)) / 2 - ∑ A ∈ range 6, RR A 0 * (nu (R A)) (sm (o ((14 + i) % 14)) (o ((14 + i) % 14))))) = …
    rw [sumc (g := fun i => 2 * ∑ a ∈ range hn, ∑ b ∈ range hn, HO i a * HO i b * (kf (hg a) (hg b)/2 - ∑ A ∈ range 6, RR A 0 * nu (R A) (P a b)))]
    --> ⊢ ∑ i ∈ range 14, 2 * ∑ a ∈ range hn, ∑ b ∈ range hn, HO i a * HO i b * ((kf (hg a)) (hg b) / 2 - ∑ A ∈ range 6, RR A 0 * (nu (R A)) (P a b)) = …
    · rw [← mul_sum]; congr 1; simp only [sum_comm (s := range 14), ← sum_mul]
      --> ⊢ ∑ x ∈ range hn, ∑ x_1 ∈ range hn, (∑ i ∈ range 14, HO i x * HO i x_1) * ((kf (hg x)) (hg x_1) / 2 - ∑ A ∈ range 6, RR A 0 * (nu (R A)) (P x x_1)) = …
      refine sumc fun a x => sumc fun b y => ?_
      --> H : ∀ (P : St), b✝ ≤ ∫ (x : Fin 28 → Space), kinetic (fun x => 1) P.f x + Pot (fun x => RR x 0) R EN x * P.f x ^ 2
      --> a : ℕ;  x : a < hn;  b : ℕ;  y : b < hn
      --> ⊢ (∑ i ∈ range 14, HO i a * HO i b) * ((kf (hg a)) (hg b) / 2 - ∑ A ∈ range 6, RR A 0 * (nu (R A)) (P a b)) = …
      simp only [Pe a b x y, nu_eq (g := G.mul ..) (add_pos (p a x) (p b y)), hg, kf_eq (p a x) (p b y), R, ← d2_eq, F0_eq]; rfl
    --> ⊢ ∀ i < 14, … + … = 2 * ∑ a ∈ range hn, ∑ b ∈ range hn, HO i a * HO i b * ((kf (hg a)) (hg b) / 2 - ∑ A ∈ range 6, RR A 0 * (nu (R A)) (P a b))
    · intro i l; rw [Nat.add_mod_left, Nat.mod_eq_of_lt l, ← two_mul]; congr 1
      --> i : ℕ;  l : i < 14  ⊢ (kf (o i)) (o i) / 2 - ∑ A ∈ range 6, RR A 0 * (nu (R A)) (sm (o i) (o i)) = …
      have := X (∑ A ∈ range 6, RR A 0 • nu (R A)) i i
      --> this : (∑ A ∈ range 6, RR A 0 • nu (R A)) (sm (o i) (o i)) = ∑ a ∈ range hn, ∑ b ∈ range hn, HO i a * HO i b * (∑ A ∈ range 6, RR A 0 • nu (R A)) (P a b)
      simp only [LinearMap.sum_apply, LinearMap.smul_apply, smul_eq_mul] at this
      --> this : ∑ x ∈ range 6, RR x 0 * (nu (R x)) (sm (o i) (o i)) = ∑ x ∈ range hn, ∑ x_1 ∈ range hn, HO i x * HO i x_1 * ∑ x_2 ∈ range 6, RR x_2 0 * (nu (R x_2)) (P x x_1)
      rw [this]; simp only [o, vc_q, qf, sum_div, ← sum_sub_distrib]; sx; /-> ⊢ HO i x✝¹ * (kf (hg x✝¹)) (hg x✝) * HO i x✝ / 2 - HO i x✝¹ * HO i x✝ * ∑ x ∈ range 6, RR x 0 * (nu (R x)) (P x✝¹ x✝) = HO i x✝¹ * HO i x✝ * ((kf (hg x✝¹)) (hg x✝) / 2 - ∑ A ∈ range 6, RR A 0 * (nu (R A)) (P x✝¹ x✝)) -/ ring
  --> ⊢ … = π ^ 2 * √π * ∑ a ∈ range hn, ∑ b ∈ range (a + 1), ↑(if a = b then 1 else 2) * H2 a b
  let T (a b) := ∑ c ∈ range hn, ∑ d ∈ range hn, (2*HD a b*HD c d - HD a d*HD b c) * eri (P a b) (P c d)
  let J (i j : ℕ) := eri (sm (o (i%14)) (o (i%14))) (sm (o (j%14)) (o (j%14))) - if (i < 14 ↔ j < 14) then eri (sm (o (i%14)) (o (j%14))) (sm (o (j%14)) (o (i%14))) else 0
  have Y (i j w) := X (eri.flip w) i j
  --> Y : ∀ (i j : ℕ) (w : S), ((LinearMap.flip eri) w) (sm (o i) (o j)) = ∑ a ∈ range hn, ∑ b ∈ range hn, HO i a * HO j b * ((LinearMap.flip eri) w) (P a b)
  simp only [LinearMap.flip_apply] at Y
  --> Y : ∀ (i j : ℕ) (w : S), (eri (sm (o i) (o j))) w = ∑ a ∈ range hn, ∑ b ∈ range hn, HO i a * HO j b * (eri (P a b)) w
  calc (∑ i : Fin 28, ∑ j : Fin 28, J i j)/2 = ∑ i ∈ range 14, ∑ j ∈ range 14, (2*eri (sm (o i) (o i)) (sm (o j) (o j)) - eri (sm (o i) (o j)) (sm (o j) (o i))) := by
        rw [s2 fun i => ∑ j : Fin 28, J i j]; simp only [s2 (J _), ← sum_add_distrib, sum_div]
        --> ⊢ ∑ x ∈ range 14, ∑ i ∈ range 14, (J x i + J x (14 + i) + (J (14 + x) i + J (14 + x) (14 + i))) / 2 = …
        refine sumc fun i a => sumc fun j b => ?_; simp [J, Nat.mod_eq_of_lt a, Nat.mod_eq_of_lt b, a, b]; ring
    _ = ∑ a ∈ range hn, ∑ b ∈ range hn, T a b := by
        simp only [Y]; simp only [X, T, mul_sum, ← sum_sub_distrib]; simp only [sum_comm (s := range 14) (t := range hn)]; sx
        --> x✝³ x✝² x✝¹ x✝ : ℕ
        --> ⊢ ∑ x ∈ range 14, ∑ x_1 ∈ range 14, (2 * (HO x x✝³ * HO x x✝² * (HO x_1 x✝¹ * HO x_1 x✝ * (eri (P x✝³ x✝²)) (P x✝¹ x✝))) - HO x x✝³ * HO x_1 x✝² * (HO x_1 x✝¹ * HO x x✝ * (eri (P x✝³ x✝²)) (P x✝¹ x✝))) = (2 * HD x✝³ x✝² * HD x✝¹ x✝ - HD x✝³ x✝ * HD x✝² x✝¹) * (eri (P x✝³ x✝²)) (P x✝¹ x✝)
        rw [mul_assoc 2]; simp only [HD, sum_mul_sum]; simp only [mul_sum, ← sum_sub_distrib, sum_mul]; sx; /-> ⊢ 2 * (HO x✝¹ x✝⁵ * HO x✝¹ x✝⁴ * (HO x✝ x✝³ * HO x✝ x✝² * (eri (P x✝⁵ x✝⁴)) (P x✝³ x✝²))) - HO x✝¹ x✝⁵ * HO x✝ x✝⁴ * (HO x✝ x✝³ * HO x✝¹ x✝² * (eri (P x✝⁵ x✝⁴)) (P x✝³ x✝²)) = (2 * (HO x✝¹ x✝⁵ * HO x✝¹ x✝⁴ * (HO x✝ x✝³ * HO x✝ x✝²)) - HO x✝¹ x✝⁵ * HO x✝¹ x✝² * (HO x✝ x✝⁴ * HO x✝ x✝³)) * (eri (P x✝⁵ x✝⁴)) (P x✝³ x✝²) -/ ring
    _ = _ := by
        rw [sym2]; simp only [mul_sum]; refine sumc fun a x => sumc fun b y => ?_
        --> H : ∀ (P : St), b✝ ≤ ∫ (x : Fin 28 → Space), kinetic (fun x => 1) P.f x + Pot (fun x => RR x 0) R EN x * P.f x ^ 2
        --> a : ℕ;  x : a < hn;  b : ℕ;  y : b < a + 1
        --> ⊢ ↑(if a = b then 1 else 2) * ((T a b + T b a) / 2) = π ^ 2 * √π * (↑(if a = b then 1 else 2) * H2 a b)
        rw [mul_left_comm]; congr 1; rw [H2, if_pos (by omega)]; simp only [T, ← sum_add_distrib]; rw [sym2]; simp only [sum_div, mul_sum]
        refine sumc fun c z => sumc fun d w => ?_
        --> c : ℕ;  z : c < hn;  d : ℕ;  w : d < c + 1  ⊢ (long)
        have y : b < hn := by omega
        have w : d < hn := by omega
        have s (a b) : HD a b = HD b a := by simp only [HD, mul_comm]
        have : eri (P a b) (P c d) = π^2*√π*Numerics.cou (HP a b 0) (HP a b 1) (HP a b 2) (HP a b 3) (HP a b 4) (HP c d 0) (HP c d 1) (HP c d 2) (HP c d 3) (HP c d 4) := by
          rw [Pe a b x y, Pe c d z w, eri_eq (add_pos (p a x) (p b y)) (add_pos (p c z) (p d w)), Numerics.cou, F0_eq]; rfl
        rw [Ps b a, Ps d c, s b a, s d c, this]; ring

end Z
namespace Z
open MeasureTheory Finset Real
open G Numerics
def bv' (q : ℕ) := vc (nb q) fun c => gb (off q + c)
def lv (q : ℕ) (u : S) (c) := ip (gb (off q + c)) u
def Ov (q j : ℕ) := bv' q (OO q j)
def Cv (q : ℕ) (B : ℕ → ℕ → ℝ) (u : S) := vc (no q) (fun j => bv' q (B j)) fun j => ip (Ov q j) u
def Bv (q : ℕ) (B : ℕ → ℕ → ℝ) (u : S) := vc (no q) (Ov q) fun j => ip (bv' q (B j)) u
def Yv (q : ℕ) (B : ℕ → ℕ → ℝ) (u : S) := Cv q B u - Bv q B u
def Ph (q a k : ℕ) := vc (no q) (Ov q) fun j => PP q a j k
def Un (q a : ℕ) (u : S) := unc (fA q a) (eta q a) (WX q a * ∑ k ∈ range (no q), ip (bv' q (XX q a k)) u^2) u (Cv q (BB q a) u) (Bv q (BB q a) u)
lemma dt_lv (q u f) : dt (nb q) (lv q u) f = ip (bv' q f) u := (vc_l ..).symm
lemma bv_sum (q n) (w : ℕ → ℝ) (f : ℕ → ℕ → ℝ) : bv' q (fun c => ∑ k ∈ range n, w k * f k c) = ∑ k ∈ range n, w k • bv' q (f k) := by
  simp only [bv', vc, sum_smul, smul_sum, mul_smul]; /-> ⊢ ∑ x ∈ range (nb q), ∑ x_1 ∈ range n, w x_1 • f x_1 x • gb (off q + x) = ∑ x ∈ range n, ∑ x_1 ∈ range (nb q), w x • f x x_1 • gb (off q + x_1) -/ exact sum_comm
lemma Yv_n (q a u) : Yv q (BN q a) u = ∑ b ∈ range (na q), NT q a b • Yv q (BB q b) u := by
  unfold BN BR; simp only [Yv, Cv, Bv, bv_sum, vc, smul_sub, sum_sub_distrib, smul_sum, map_sum, LinearMap.sum_apply, sum_smul, map_smul, LinearMap.smul_apply, smul_eq_mul]
  --> ⊢ ∑ x ∈ range (no q), ∑ x_1 ∈ range (na q), (ip (Ov q x)) u • NT q a x_1 • bv' q (BB q x_1 x) - ∑ x ∈ range (no q), ∑ i ∈ range (na q), (NT q a i * (ip (bv' q (BB q i x))) u) • Ov q x = ∑ x ∈ range (na q), ∑ x_1 ∈ range (no q), NT q a x • (ip (Ov q x_1)) u • bv' q (BB q x x_1) - ∑ x ∈ range (na q), ∑ x_1 ∈ range (no q), NT q a x • (ip (bv' q (BB q x x_1))) u • Ov q x_1
  congr 1 <;> rw [sum_comm] <;> (refine sum_congr rfl fun _ _ => sum_congr rfl fun _ _ => ?_) <;> module
section
variable (h : Facts)
include h
lemma PG_pos {i} (l : i < NB) : 0 < (mG (PG i)).a := h.2.2.2.2.2.2.2.1 i (by omega)
lemma SS_eq {i j} (a : i < NB) (b : j < NB) : ip (gb i) (gb j) = SS i j := ip_eq (PG_pos h a) (PG_pos h b)
variable {q : ℕ} (hq : q < 3)
include hq
lemma off_lt {c} (l : c < nb q) : off q + c < NB := by have := (h.2.2.2.2.2.2.2.2.2.2.1 q hq).1; /-> this : off q + nb q ≤ NB -/ omega
lemma bv_ip (f g) : ip (bv' q f) (bv' q g) = ∑ c ∈ range (nb q), f c * ∑ d ∈ range (nb q), g d * SS (off q+c) (off q+d) := by
  rw [bv', vc_l]; refine sumc fun c a => ?_; rw [vc_r]; congr 1; /-> c : ℕ;  a : c < nb q  ⊢ ∑ i ∈ range (nb q), g i * (ip (gb (off q + c))) (gb (off q + i)) = … -/ exact sumc fun d b => by rw [SS_eq h (off_lt h hq a) (off_lt h hq b)]
lemma GO_eq (j k) : GO q j k = ip (Ov q j) (Ov q k) := (bv_ip h hq ..).symm
lemma Un_dom (P : St) {a} (l : a < na q) : P.Dom (Un q a) fun x => (∑ i, fA q a (x i) - cA q a)^2 * (P.f x * P.f x) := by
  have e (j) : bv' q (BB q a j) = _ := bv_sum ..
  --> e : ∀ (j : ℕ), bv' q (BB q a j) = ∑ k ∈ range (no q), PP q a j k • bv' q (XX q a k)
  have := P.uncD (fA q a) (cA q a) ((h.2.2.2.2.2.2.2.2.2.2.1 q hq).2.1 a l) (range (no q)) (Ph q a) fun k => bv' q (XX q a k)
  --> this : P.Dom (fun u => unc (fA q a) (eta q a) ((2 * (2 + eta q a + 1 / eta q a) * ∑ k ∈ range (no q), (ip (Ph q a k)) (Ph q a k)) * ∑ k ∈ range (no q), (ip (bv' q (XX q a k))) u ^ 2) u (∑ k ∈ range (no q), (ip (Ph q a k)) u • bv' q (XX q a k)) (∑ k ∈ range (no q), (ip (bv' q (XX q a k))) u • Ph q a k)) fun x => (∑ i, (fA q a) (x i) - cA q a) ^ 2 * (P.f x * P.f x)
  refine Eq.subst (motive := (P.Dom · _)) (funext fun u => ?_) this
  --> u : S
  --> ⊢ unc (fA q a) (eta q a) ((2 * (2 + eta q a + 1 / eta q a) * ∑ k ∈ range (no q), (ip (Ph q a k)) (Ph q a k)) * ∑ k ∈ range (no q), (ip (bv' q (XX q a k))) u ^ 2) u (∑ k ∈ range (no q), (ip (Ph q a k)) u • bv' q (XX q a k)) (∑ k ∈ range (no q), (ip (bv' q (XX q a k))) u • Ph q a k) = Un q a u
  rw [Un]; congr 1
  --> ⊢ … * … = WX q a * ∑ k ∈ range (no q), (ip (bv' q (XX q a k))) u ^ 2
  · simp only [WX, GO_eq h hq, Ph, vc_l]; /-> ⊢ (2 * (2 + eta q a + 1 / eta q a) * ∑ k ∈ range (no q), ∑ i ∈ range (no q), PP q a i k * (ip (Ov q i)) (vc (no q) (Ov q) fun j => PP q a j k)) * … = (2 * (2 + eta q a + 1 / eta q a) * ∑ x ∈ range (no q), ∑ x_1 ∈ range (no q), PP q a x_1 x * ∑ x_2 ∈ range (no q), PP q a x_2 x * (ip (Ov q x_1)) (Ov q x_2)) * … -/ simp only [vc_r]
  --> ⊢ ∑ k ∈ range (no q), (ip (Ph q a k)) u • bv' q (XX q a k) = Cv q (BB q a) u
  · simp only [Ph, vc_l]; simp only [Cv, vc, e, sum_smul, smul_sum]; rw [sum_comm]; refine sum_congr rfl fun _ _ => sum_congr rfl fun _ _ => ?_; /-> x✝² : x✝³ ∈ range (no q);  x✝ : x✝¹ ∈ range (no q)  ⊢ (PP q a x✝³ x✝¹ * (ip (Ov q x✝³)) u) • bv' q (XX q a x✝¹) = (ip (Ov q x✝³)) u • PP q a x✝³ x✝¹ • bv' q (XX q a x✝¹) -/ module
  --> ⊢ ∑ k ∈ range (no q), (ip (bv' q (XX q a k))) u • Ph q a k = Bv q (BB q a) u
  · simp only [Ph, Bv, vc, e, sum_smul, smul_sum, map_sum, LinearMap.sum_apply, map_smul, LinearMap.smul_apply, smul_eq_mul]; rw [sum_comm]; refine sum_congr rfl fun _ _ => sum_congr rfl fun _ _ => ?_; /-> x✝² : x✝³ ∈ range (no q);  x✝ : x✝¹ ∈ range (no q)  ⊢ (ip (bv' q (XX q a x✝¹))) u • PP q a x✝³ x✝¹ • Ov q x✝³ = (PP q a x✝³ x✝¹ * (ip (bv' q (XX q a x✝¹))) u) • Ov q x✝³ -/ module
lemma HH_eq (u) : ∑ a ∈ range (na q), Un q a u = qf (nb q) (lv q u) (HH q) + 2 * ∑ a ∈ range (na q), wf (fA q a) u (Yv q (BB q a) u) + ∑ a ∈ range (na q), ip (Yv q (BB q a) u) (Yv q (BN q a) u) := by
  have e1 (a j k) : GB q a j k = ip (bv' q (BB q a j)) (Ov q k) := (bv_ip h hq ..).symm
  have e2 (a j k) : GT q a j k = ip (Ov q k) (bv' q (BN q a j)) := (bv_ip h hq ..).symm.trans (ip_comm ..)
  have e3 (j k) : GG q j k = ∑ a ∈ range (na q), ((1+eta q a)*ip (bv' q (BB q a j)) (bv' q (BB q a k)) + ip (bv' q (BB q a j)) (bv' q (BN q a k))) :=
    sumc fun a _ => by rw [ip_comm, ip_comm (bv' q (BB q a j)), bv_ip h hq, bv_ip h hq]; /-> j k a : ℕ;  x✝ : a < na q  ⊢ (1 + eta q a) * ∑ c ∈ range (nb q), BB q a k c * SB q a j c + ∑ c ∈ range (nb q), BN q a k c * SB q a j c = (1 + eta q a) * ∑ c ∈ range (nb q), BB q a k c * ∑ d ∈ range (nb q), BB q a j d * SS (off q + c) (off q + d) + ∑ c ∈ range (nb q), BN q a k c * ∑ d ∈ range (nb q), BB q a j d * SS (off q + c) (off q + d) -/ rfl
  have o (j) : bv' q (OO q j) = Ov q j := rfl
  unfold HH; simp only [qf_add, qf_sum, qf_sub, qf_mul]; simp only [qf_rk]
  --> ⊢ ∑ a ∈ range (na q), Un q a u = ∑ x ∈ range (na q), (∑ x_1 ∈ range (no q), dt (nb q) (lv q u) (BB q x x_1) * dt (nb q) (lv q u) (W1 q x x_1) - WX q x * ∑ x_1 ∈ range (no q), dt (nb q) (lv q u) (XX q x x_1) * dt (nb q) (lv q u) (XX q x x_1)) + ∑ x ∈ range (no q), dt (nb q) (lv q u) (OO q x) * dt (nb q) (lv q u) (W2 q x) + … + …
  unfold W1 W2; simp only [dt_sum, dt_add, dt_sub, dt_mul]; simp only [dt_lv, o, e1, e2, e3, GO_eq h hq, sum_mul]
  simp only [sum_comm (s := range (no q)) (t := range (na q)), ← sum_sub_distrib (s := range (na q)), mul_sum (range (na q)), ← sum_add_distrib (s := range (na q))]
  refine sumc fun a _ => ?_
  --> a : ℕ;  x✝ : a < na q  ⊢ (long)
  simp only [Un, unc, Yv, map_sub, LinearMap.sub_apply, sq]
  have r {w x e A B C D I : ℝ} (h : -e*(A-B) = C+D+I) : 2*w-e*(A-B)-x = C-x+D+2*w+I := by linarith
  apply r; simp only [Cv, Bv, vc_l]; simp only [vc_r, mul_sum, ← sum_sub_distrib, ← sum_add_distrib]; sx; ring
lemma F_err {b} (hb : b < NB) (u : S) (t : ℝ) : t * dt (nb q) (lv q u) (FD q b) - er q b * t^2/2 - (∑ c ∈ range (nb q), ep q c * lv q u c^2)/2 ≤ t * ∑ a ∈ range (na q), wf (fA q a) (gb b) (Yv q (BB q a) u) := by
  let e (c l d i m) : ℝ := if i < nd (6*q+l) then exp (XE (6*q+l) d i m - XA (6*q+l) m*PM (off q+c) b 1/(XA (6*q+l) m+PM (off q+c) b 1)*(XC (6*q+l) d i m - PM (off q+c) b (d+2))^2) else 0
  let I (l s c) : ℝ := if s < ns (6*q+l) then ∑ m ∈ range 8, XW (6*q+l) m*PM (off q+c) b 0*Z.p32 (π/(XA (6*q+l) m+PM (off q+c) b 1)) * e c l 0 (xi (6*q+l) s 0) m * e c l 1 (xi (6*q+l) s 1) m * e c l 2 (xi (6*q+l) s 2) m else 0
  let F (c) := ∑ j ∈ range (no q), (OO q j c * ∑ l ∈ range 6, ∑ s ∈ range (ns (6*q+l)), ∑ c ∈ range (nb q), CB q j l s c * I l s c - ∑ a ∈ range (na q), BB q a j c * ∑ l ∈ range 6, ∑ s ∈ range (ns (6*q+l)), FC (6*q+l) a s * ∑ c ∈ range (nb q), OO q j c * I l s c)
  have E : ∑ c ∈ range (nb q), (F c - FD q b c)^2/ep q c ≤ er q b := (h.2.2.2.2.2.2.2.2.2.2.2.1 q hq).2 b hb
  have W (a f) : wf (fA q a) (gb b) (bv' q f) = ∑ l ∈ range 6, ∑ s ∈ range (ns (6*q+l)), FC (6*q+l) a s * ∑ c ∈ range (nb q), f c * I l s c := by
    simp only [fA, wf_sum, wf_smul]; refine sumc fun l hl => sumc fun s hs => congrArg _ ?_
    --> l : ℕ;  hl : l < 6;  s : ℕ;  hs : s < ns (6 * q + l)
    --> ⊢ ((wf (fS (6 * q + l) s)) (gb b)) (bv' q f) = ∑ c ∈ range (nb q), f c * I l s c
    rw [bv', vc_r]; refine sumc fun c hc => congrArg _ ?_
    --> c : ℕ;  hc : c < nb q  ⊢ ((wf (fS (6 * q + l) s)) (gb b)) (gb (off q + c)) = I l s c
    obtain ⟨x, y⟩ := h.2.2.2.2.2.2.2.2.2.1 (6*q+l) (by omega)
    --> x : 0 < xg (6 * q + l);  y : ∀ s < ns (6 * q + l), ∀ d < 3, xi (6 * q + l) s d < nd (6 * q + l)
    simp only [I, e, if_pos hs, if_pos (y s hs 0 (by omega)), if_pos (y s hs 1 (by omega)), if_pos (y s hs 2 (by omega))]
    rw [wf_comm, fS, wf_sum]; refine sumc fun m _ => ?_
    --> m : ℕ;  x✝ : m < 8  ⊢ (long)
    refine (wf_eq (fG_pos h (by omega) m (g := mG (XG (6*q+l) s)) x).le (PG_pos h (off_lt h hq hc)) (PG_pos h hb)).trans ?_
    change G.ov _ (mG (PM (off q+c) b)) = _
    generalize PM (off q+c) b = P; generalize 6*q+l = p
    --> P : ℕ → ℝ;  p : ℕ
    --> ⊢ (fG p m (mG (XG p s))).ov (mG P) = XW p m * P 0 * p32 (π / (XA p m + P 1)) * rexp (XE p 0 (xi p s 0) m - XA p m * P 1 / (XA p m + P 1) * (XC p 0 (xi p s 0) m - P (0 + 2)) ^ 2) * rexp (XE p 1 (xi p s 1) m - XA p m * P 1 / (XA p m + P 1) * (XC p 1 (xi p s 1) m - P (1 + 2)) ^ 2) * rexp (XE p 2 (xi p s 2) m - XA p m * P 1 / (XA p m + P 1) * (XC p 2 (xi p s 2) m - P (2 + 2)) ^ 2)
    rw [fG, show mG (XG p s) = ⟨1, xg p, xn p 0 (xi p s 0), xn p 1 (xi p s 1), xn p 2 (xi p s 2)⟩ from rfl, show mG (MG p m (pA p)) = ⟨MG p m (pA p) 0, MG p m (pA p) 1, RR (pA p) 2, RR (pA p) 3, RR (pA p) 4⟩ from rfl]
    --> ⊢ (G.conv (pa p) ({ w := MG p m (pA p) 0, a := MG p m (pA p) 1, x := RR (pA p) 2, y := RR (pA p) 3, z := RR (pA p) 4 }.mul { w := 1, a := xg p, x := xn p 0 (xi p s 0), y := xn p 1 (xi p s 1), z := xn p 2 (xi p s 2) })).ov (mG P) = …
    have r {w a b c x y i j k : ℝ} (h : x+y = i+j+k) : w*1*exp x*a*b*exp y*c = w*a*b*c*exp i*exp j*exp k := by
      have := congrArg exp h; simp only [exp_add] at this; /-> this : rexp x * rexp y = rexp i * rexp j * rexp k -/ linear_combination w*a*b*c*this
    simp only [G.ov, G.mul, G.conv, mG, XW, XA]; apply r; simp only [G.d2, XE, XC, Nat.reduceAdd]
    generalize MG p m (pA p) 1 + xg p = A; generalize A*pa p/(A+pa p) = B; /-> A B : ℝ  ⊢ (long) -/ ring
  have K : ∑ a ∈ range (na q), wf (fA q a) (gb b) (Yv q (BB q a) u) = dt (nb q) (lv q u) F := by
    have m (f : ℕ → ℝ) (w) : dt (nb q) (lv q u) (fun c => f c * w) = ip (bv' q f) u * w := by simp only [mul_comm _ w, dt_mul]; /-> ⊢ w * dt (nb q) (lv q u) f = w * (ip (bv' q f)) u -/ rw [dt_lv]
    simp only [F, dt_sum, dt_sub, m, Yv, map_sub, Cv, Bv, vc_r, Ov, W, sum_sub_distrib]
    simp only [sum_comm (s := range (na q)) (t := range (no q))]; congr 1; sx; rw [← mul_sum]; congr 1
    --> ⊢ ∑ i ∈ range (na q), ∑ l ∈ range 6, ∑ s ∈ range (ns (6 * q + l)), FC (6 * q + l) i s * ∑ c ∈ range (nb q), BB q i x✝ c * I l s c = ∑ l ∈ range 6, ∑ s ∈ range (ns (6 * q + l)), ∑ c ∈ range (nb q), CB q x✝ l s c * I l s c
    simp only [CB, BR, mul_sum, sum_mul, sum_comm (s := range (na q)), mul_assoc]
  rw [K]; grw [← E]; simp only [dt, mul_sum, sum_mul, sum_div, ← sum_sub_distrib]; refine suml fun c hc => ?_
  --> c : ℕ;  hc : c < nb q
  --> ⊢ t * (FD q b c * lv q u c) - (F c - FD q b c) ^ 2 / ep q c * t ^ 2 / 2 - ep q c * lv q u c ^ 2 / 2 ≤ t * (F c * lv q u c)
  have := (h.2.2.2.2.2.2.2.2.2.2.2.1 q hq).1 c hc; generalize F c = f
  --> this : 0 < ep q c;  f : ℝ
  --> ⊢ t * (FD q b c * lv q u c) - (f - FD q b c) ^ 2 / ep q c * t ^ 2 / 2 - ep q c * lv q u c ^ 2 / 2 ≤ t * (f * lv q u c)
  rw [← sub_nonneg]; /-> ⊢ 0 ≤ t * (f * lv q u c) - (… - ep q c * lv q u c ^ 2 / 2) -/ exact (by positivity : 0 ≤ (ep q c*lv q u c+t*(f-FD q b c))^2/(2*ep q c)).trans_eq (by field_simp; /-> ⊢ (ep q c * lv q u c + t * (f - FD q b c)) ^ 2 = ep q c * lv q u c * t * f * 2 - (t * (ep q c * lv q u c * FD q b c * 2 - t * (f - FD q b c) ^ 2) - ep q c ^ 2 * lv q u c ^ 2) -/ ring)
def TB (q : ℕ) : Cb := ∑ l ∈ range 6, tau (6*q+l) • KB (6*q+l)
lemma block (v : ℕ → ℝ) (r u : S) (e : u = vc NB gb v + r) :
    1/2*qf (nb q) (lv q u) (HH q) + ∑ b ∈ range NB, v b * dt (nb q) (lv q u) (FD q b) - NB*(∑ c ∈ range (nb q), ep q c * lv q u c^2)/2 - (∑ b ∈ range NB, er q b * v b^2)/2 - wf (TB q) r r/2 ≤ 1/2*∑ a ∈ range (na q), Un q a u := by
  have A := suml fun b hb => F_err h hq hb u (v b)
  --> A : ∑ i ∈ range NB, (v i * dt (nb q) (lv q u) (FD q i) - er q i * v i ^ 2 / 2 - (∑ c ∈ range (nb q), ep q c * lv q u c ^ 2) / 2) ≤ ∑ i ∈ range NB, v i * ∑ a ∈ range (na q), ((wf (fA q a)) (gb i)) (Yv q (BB q a) u)
  rw [HH_eq h hq]; simp only [Yv_n]; generalize hy : (fun a => Yv q (BB q a) u) = y
  --> y : ℕ → S;  hy : (fun a => Yv q (BB q a) u) = y
  --> ⊢ … ≤ 1 / 2 * (qf (nb q) (lv q u) (HH q) + 2 * ∑ a ∈ range (na q), ((wf (fA q a)) u) (Yv q (BB q a) u) + ∑ x ∈ range (na q), (ip (Yv q (BB q x) u)) (∑ b ∈ range (na q), NT q x b • Yv q (BB q b) u))
  simp only [fun a => show Yv q (BB q a) u = y a from congrFun hy a, map_sum, map_smul, smul_eq_mul] at A ⊢
  --> A : … ≤ ∑ x ∈ range NB, v x * ∑ x_1 ∈ range (na q), ((wf (fA q x_1)) (gb x)) (y x_1)
  --> ⊢ … ≤ 1 / 2 * (qf (nb q) (lv q u) (HH q) + 2 * ∑ x ∈ range (na q), ((wf (fA q x)) u) (y x) + ∑ x ∈ range (na q), ∑ x_1 ∈ range (na q), NT q x x_1 * (ip (y x)) (y x_1))
  have B := (((hwf (TB q) r r).add ((HI.sum' (range (na q)) fun a => hwf (fA q a) r (y a)).mul 2)).add (HI.sum' (range (na q)) fun a => .sum' (range (na q)) fun b => (hip (y a) (y b)).mul (NT q a b))).pos fun x =>
    (crude h hq x (r x) (y · x)).trans_eq (by simp only [TB, C_sum, C_smul, qf, mul_sum]; congr 1; congr 1; /-> x : Space  ⊢ ∑ i ∈ range (na q), 2 * r x * ((y i) x * (fA q i) x) = ∑ i ∈ range (na q), 2 * ((fA q i) x * (r x * (y i) x)) -/ all_goals sx; ring)
  --> B : 0 ≤ ((wf (TB q)) r) r + 2 * ∑ i ∈ range (na q), ((wf (fA q i)) r) (y i) + ∑ i ∈ range (na q), ∑ i_1 ∈ range (na q), NT q i i_1 * (ip (y i)) (y i_1)
  have C : ∑ a ∈ range (na q), wf (fA q a) u (y a) = ∑ b ∈ range NB, v b * ∑ a ∈ range (na q), wf (fA q a) (gb b) (y a) + ∑ a ∈ range (na q), wf (fA q a) r (y a) := by
    simp only [e, map_add, LinearMap.add_apply, vc_l, sum_add_distrib, mul_sum]; /-> ⊢ ∑ x ∈ range (na q), ∑ i ∈ range NB, v i * ((wf (fA q x)) (gb i)) (y x) + ∑ x ∈ range (na q), ((wf (fA q x)) r) (y x) = ∑ x ∈ range NB, ∑ i ∈ range (na q), v x * ((wf (fA q i)) (gb x)) (y i) + ∑ x ∈ range (na q), ((wf (fA q x)) r) (y x) -/ rw [sum_comm]
  simp only [sum_sub_distrib, ← sum_div, sum_const, card_range, nsmul_eq_mul] at A; /-> A : ∑ x ∈ range NB, v x * dt (nb q) (lv q u) (FD q x) - (∑ i ∈ range NB, er q i * v i ^ 2) / 2 - (↑NB * ∑ c ∈ range (nb q), ep q c * lv q u c ^ 2) / 2 ≤ … -/ linarith
end

end Z
namespace Z
open MeasureTheory Finset Real
open G Numerics
def qr (n : ℕ) : ℝ := n/1125899906842624-1
lemma natdot (a b : ℕ → ℕ) (n : ℕ) : ((∑ k ∈ range n, a k/67108864*(b k/67108864) : ℕ) : ℝ)/281474976710656 + ((∑ k ∈ range n, (a k/67108864*(b k%67108864) + a k%67108864*(b k/67108864)) : ℕ) : ℝ)/18889465931478580854784 + ((∑ k ∈ range n, a k%67108864*(b k%67108864) : ℕ) : ℝ)/1267650600228229401496703205376 + (n - ((∑ k ∈ range n, (a k+b k) : ℕ) : ℝ)/1125899906842624) = ∑ k ∈ range n, qr (a k) * qr (b k) := by
  have e (a : ℕ) : qr a = (67108864*((a/67108864 : ℕ) : ℝ) + (a%67108864 : ℕ))/1125899906842624-1 := by rw [qr]; congr 2; /-> ⊢ ↑a = 67108864 * ↑(a / 67108864) + ↑(a % 67108864) -/ exact_mod_cast (Nat.div_add_mod a _).symm
  induction n with
  --> ⊢ ↑(∑ k ∈ range 0, a k / 67108864 * (b k / 67108864)) / 281474976710656 + ↑(∑ k ∈ range 0, …) / 18889465931478580854784 + ↑(∑ k ∈ range 0, a k % 67108864 * (b k % 67108864)) / 1267650600228229401496703205376 + (↑0 - ↑(∑ k ∈ range 0, (a k + b k)) / 1125899906842624) = ∑ k ∈ range 0, qr (a k) * qr (b k)
  | zero => simp
  --> ih : ↑(∑ k ∈ range n, a k / 67108864 * (b k / 67108864)) / 281474976710656 + ↑(∑ k ∈ range n, (a k / 67108864 * (b k % 67108864) + a k % 67108864 * (b k / 67108864))) / 18889465931478580854784 + ↑(∑ k ∈ range n, a k % 67108864 * (b k % 67108864)) / 1267650600228229401496703205376 + (↑n - ↑(∑ k ∈ range n, (a k + b k)) / 1125899906842624) = ∑ k ∈ range n, qr (a k) * qr (b k)
  --> ⊢ ↑(∑ k ∈ range (n + 1), a k / 67108864 * (b k / 67108864)) / 281474976710656 + ↑(∑ k ∈ range (n + 1), …) / 18889465931478580854784 + ↑(∑ k ∈ range (n + 1), a k % 67108864 * (b k % 67108864)) / 1267650600228229401496703205376 + (↑(n + 1) - ↑(∑ k ∈ range (n + 1), (a k + b k)) / 1125899906842624) = ∑ k ∈ range (n + 1), qr (a k) * qr (b k)
  | succ n ih => simp only [sum_range_succ, ← ih, e (a n), e (b n), Nat.cast_add, Nat.cast_mul, Nat.cast_one]; have x := e (a n); have y := e (b n); rw [qr] at x y; /-> x : ↑(a n) / 1125899906842624 - 1 = (67108864 * ↑(a n / 67108864) + ↑(a n % 67108864)) / 1125899906842624 - 1;  y : ↑(b n) / 1125899906842624 - 1 = (67108864 * ↑(b n / 67108864) + ↑(b n % 67108864)) / 1125899906842624 - 1  ⊢ (long) -/ linarith
lemma kdot_eq (i j : ℕ) : kdot i j = ∑ k ∈ range NK, qr (QK i k) * qr (QK j k) := by
  wlog l : j ≤ i generalizing i j
  --> this : ∀ (i j : ℕ), j ≤ i → kdot i j = ∑ k ∈ range NK, qr (QK i k) * qr (QK j k);  l : ¬j ≤ i
  · have := this j i (by omega); rw [kdot] at this ⊢; rw [max_comm, min_comm, this]; sx; /-> this : KD (max j i) (min j i) = ∑ k ∈ range NK, qr (QK j k) * qr (QK i k)  ⊢ qr (QK j x✝) * qr (QK i x✝) = qr (QK i x✝) * qr (QK j x✝) -/ ring
  --> l : j ≤ i
  have z (i) (e : nz i = 0) (k) (m : k ∈ range NK) : qr (QK i k) = 0 := by
    have : QK i k = 1125899906842624 := by simpa using sum_eq_zero_iff.1 e k m
    norm_num [qr, this]
  rw [kdot, max_eq_left l, min_eq_right l, KD, if_pos l]; split_ifs with e
  --> e : nz i = 0 ∨ nz j = 0  ⊢ 0 = ∑ k ∈ range NK, qr (QK i k) * qr (QK j k)
  · refine (sum_eq_zero fun k m => ?_).symm; /-> k : ℕ;  m : k ∈ range NK  ⊢ qr (QK i k) * qr (QK j k) = 0 -/ rcases e with e | e <;> simp [z _ e k m]
  --> e : ¬(nz i = 0 ∨ nz j = 0)  ⊢ kdo i j = ∑ k ∈ range NK, qr (QK i k) * qr (QK j k)
  · exact natdot (QK i) (QK j) NK
lemma cf_err {g k : G} (a : 0 < g.a) (b : 0 < k.a) (x y : ℝ) : |x*y/4*(Z.p32 π*Z.cou g k) - Z.p32 π/2*(x*Z.ms g*(y*Z.ms k)*cf g.w g.a g.x g.y g.z k.w k.a k.x k.y k.z)| ≤ 4e-18 * (|x*Z.ms g| * √√g.a * (|y*Z.ms k| * √√k.a)) := by
  have p : Z.p32 π/2 ≤ 4 := by rw [Z.p32]; grw [show √π ≤ 2 from sqrt_le_iff.2 (by norm_num [pi_le_four]), pi_le_four]; /-> ⊢ 4 * 2 / 2 ≤ 4 -/ norm_num
  have m : √(g.a*k.a/(g.a+k.a)) ≤ √√g.a*√√k.a := by
    rw [← sqrt_mul (sqrt_nonneg _), ← sqrt_mul a.le]; refine sqrt_le_sqrt (le_sqrt_of_sq_le ?_); field_simp; /-> ⊢ g.a * k.a ≤ (g.a + k.a) ^ 2 -/ nlinarith
  set t := g.a*k.a/(g.a+k.a)*G.d2 g k
  have e : |B0 t - F2 t| ≤ 1e-18 := F1_eq ..
  calc _ = |Z.p32 π/2 * (B0 t - F2 t) * √(g.a*k.a/(g.a+k.a))| * (|x*Z.ms g| * |y*Z.ms k|) := by
        simp only [← abs_mul]; congr 1; rw [show cf .. = √(g.a*k.a/(g.a+k.a))*F2 t from rfl]; simp only [Z.cou, cpre, t]; /-> ⊢ x * y / 4 * (p32 π * (2 * ms g * ms k * √(g.a * k.a / (g.a + k.a)) * B0 (g.a * k.a / (g.a + k.a) * g.d2 k))) - p32 π / 2 * (x * ms g * (y * ms k) * (√(g.a * k.a / (g.a + k.a)) * F2 (g.a * k.a / (g.a + k.a) * g.d2 k))) = p32 π / 2 * (B0 (g.a * k.a / (g.a + k.a) * g.d2 k) - F2 (g.a * k.a / (g.a + k.a) * g.d2 k)) * √(g.a * k.a / (g.a + k.a)) * (x * ms g * (y * ms k)) -/ ring
    _ ≤ _ := by
        rw [abs_mul, abs_mul, abs_of_nonneg (sqrt_nonneg _), abs_of_nonneg (by unfold Z.p32; positivity)]; grw [p, e, m]; apply le_of_eq; /-> ⊢ 4 * 1e-18 * (√√g.a * √√k.a) * (|x * ms g| * |y * ms k|) = 4e-18 * (|x * ms g| * √√g.a * (|y * ms k| * √√k.a)) -/ ring
def rh (j : ℕ) : S := vc (un (fg j)) (fun k => (mG (Numerics.FT j k)).s) (uc (fg j))
def CG (i j : ℕ) := ∑ k ∈ range (un (fg i)), ∑ l ∈ range (un (fg j)), uc (fg i) k * uc (fg j) l/4 * (Z.p32 π * Z.cou (mG (Numerics.FT i k)) (mG (Numerics.FT j l)))
def GX (i j : ℕ) := if i < NB then (if j < NB then kf (gb i) (gb j) else ip (rh (j-NB)) (gb i)) else if j < NB then ip (rh (i-NB)) (gb j) else CG (i-NB) (j-NB)
lemma GX_comm (i j) : GX i j = GX j i := by
  unfold GX; split_ifs; exact kf_comm ..; rfl; /-> h✝¹ : ¬i < NB;  h✝ : j < NB  ⊢ (ip (rh (i - NB))) (gb j) = (ip (rh (i - NB))) (gb j) -/ rfl
  --> h✝¹ : ¬i < NB;  h✝ : ¬j < NB  ⊢ CG (i - NB) (j - NB) = CG (j - NB) (i - NB)
  have (g k : G) : Z.cou g k = Z.cou k g := by simp only [Z.cou, cpre, d2_eq]; rw [norm_sub_rev, mul_comm g.a, add_comm g.a]; /-> ⊢ 2 * ms g * ms k * √(k.a * g.a / (k.a + g.a)) * B0 (k.a * g.a / (k.a + g.a) * ‖k.c - g.c‖ ^ 2) = 2 * ms k * ms g * √(k.a * g.a / (k.a + g.a)) * B0 (k.a * g.a / (k.a + g.a) * ‖k.c - g.c‖ ^ 2) -/ ring
  rw [CG, CG, sum_comm]; sx; rw [this]; /-> ⊢ uc (fg (i - NB)) x✝ * uc (fg (j - NB)) x✝¹ / 4 * (p32 π * cou (mG (Numerics.FT (j - NB) x✝¹)) (mG (Numerics.FT (i - NB) x✝))) = uc (fg (j - NB)) x✝¹ * uc (fg (i - NB)) x✝ / 4 * (p32 π * cou (mG (Numerics.FT (j - NB) x✝¹)) (mG (Numerics.FT (i - NB) x✝))) -/ ring
section
variable (h : Facts)
include h
lemma f_ok {j} (a : j < NF) : fg j < 14 ∧ 0 < (mG (PG (fp j))).a := by
  have := h.2.2.2.2.2.2.2.2.2.2.2.2.1.1 (j-(NB+NK)); unfold NF at a
  --> a : j < NB + NK + NU;  this : j - (NB + NK) < NU → ug (j - (NB + NK)) < 13 ∧ up (j - (NB + NK)) < NB
  refine ⟨?_, h.2.2.2.2.2.2.2.1 (fp j) ?_⟩ <;> simp only [fg, fp] <;> split_ifs <;> omega
lemma FT_pos {j k} (a : j < NF) (b : k < un (fg j)) : 0 < (mG (Numerics.FT j k)).a := add_pos_of_nonneg_of_pos (h.2.2.2.2.2.1.1 _ (f_ok h a).1 k b).1 (f_ok h a).2
lemma rh_ip {j} (a : j < NF) (u) : ip (rh j) u = wf (UB id (fg j)) (gb (fp j)) u := by
  simp only [rh, vc_l, UB, wf_sum, wf_smul, id]; refine sumc fun k b => congrArg _ ?_
  --> k : ℕ;  b : k < un (fg j)
  --> ⊢ (ip (mG (Numerics.FT j k)).s) u = ((wf (mG (UG (fg j) k)).b) (gb (fp j))) u
  rw [ip_def, wf_def]; congr 1; ext x
  --> x : Space  ⊢ (mG (Numerics.FT j k)).s x * u x = (mG (UG (fg j) k)).b x * ((gb (fp j)) x * u x)
  rw [s_ap (FT_pos h a b), gb, s_ap (f_ok h a).2, b_ap (g := mG (UG (fg j) k)) (h.2.2.2.2.2.1.1 _ (f_ok h a).1 k b).1, ← mul_assoc, ← mul_f (g := mG (UG (fg j) k)) (h := mG (PG (fp j))) (FT_pos h a b)]; /-> ⊢ (mG (Numerics.FT j k)).f x * u x = ((mG (UG (fg j) k)).mul (mG (PG (fp j)))).f x * u x -/ rfl
lemma rh_ip' {j} (a : j < NB+NK) (u) : ip (rh j) u = ip (gb j) u := by
  obtain ⟨_, x, y, z⟩ := h.2.2.2.2.2.1
  --> left✝ : ∀ g < 14, ∀ k < un g, 0 ≤ ua g k ∧ uA g k < 6;  x : un 13 = 1;  y : ua 13 0 = 0
  --> z : uc 13 0 = 1
  have : UB id 13 = 1 := by ext; /-> x✝ : Space  ⊢ (UB id 13) x✝ = 1 x✝ -/ simp [UB, x, y, z, G.b, mG, UG, AT]
  rw [rh_ip h (by unfold NF; omega), fg, fp, if_pos a, if_pos a, this]; /-> ⊢ ((wf 1) (gb j)) u = (ip (gb j)) u -/ rfl
lemma GX_err {i j} (a : i < NN) (l : j ≤ i) : |sc i*sc j*(GX i j - GR0 i j)| ≤ 1e-16 := by
  have si := h.2.2.2.2.2.2.2.2.2.2.2.2.1.2.1 i a; have sj := h.2.2.2.2.2.2.2.2.2.2.2.2.1.2.1 j (by omega)
  --> si : 0 < sc i;  sj : 0 < sc j
  unfold GX GR0; unfold NN at a; split_ifs with x y y
  --> a : i < NB + NF;  x : i < NB;  y : j < NB
  --> ⊢ |sc i * sc j * ((kf (gb i)) (gb j) - Numerics.kin (PG i 0) (PG i 1) (PG i 2) (PG i 3) (PG i 4) (PG j 0) (PG j 1) (PG j 2) (PG j 3) (PG j 4))| ≤ 1e-16
  · rw [gb, gb, kf_eq (PG_pos h x) (PG_pos h y), sub_eq_zero.2]; norm_num; /-> ⊢ (mG (PG i)).kin (mG (PG j)) = … -/ rfl
  --> a : i < NB + NF;  x : i < NB;  y : ¬j < NB
  --> ⊢ |sc i * sc j * ((ip (rh (j - NB))) (gb i) - Numerics.kin (PG i 0) (PG i 1) (PG i 2) (PG i 3) (PG i 4) (PG j 0) (PG j 1) (PG j 2) (PG j 3) (PG j 4))| ≤ 1e-16
  · omega
  --> a : i < NB + NF;  x : ¬i < NB;  y : j < NB
  --> ⊢ |sc i * sc j * ((ip (rh (i - NB))) (gb j) - ∑ k ∈ range (un (fg (i - NB))), uc (fg (i - NB)) k * Numerics.ov (Numerics.FT (i - NB) k 0) (Numerics.FT (i - NB) k 1) (Numerics.FT (i - NB) k 2) (Numerics.FT (i - NB) k 3) (Numerics.FT (i - NB) k 4) (PG j 0) (PG j 1) (PG j 2) (PG j 3) (PG j 4))| ≤ 1e-16
  · rw [sub_eq_zero.2]; norm_num; rw [rh, vc_l]; /-> ⊢ ∑ i_1 ∈ range (un (fg (i - NB))), uc (fg (i - NB)) i_1 * (ip (mG (Numerics.FT (i - NB) i_1)).s) (gb j) = … -/ exact sumc fun k b => congrArg _ (ip_eq (FT_pos h (by omega) b) (PG_pos h y))
  --> a : i < NB + NF;  x : ¬i < NB;  y : ¬j < NB  ⊢ (long)
  obtain ⟨i, rfl⟩ := Nat.exists_eq_add_of_le (not_lt.1 x); obtain ⟨j, rfl⟩ := Nat.exists_eq_add_of_le (not_lt.1 y)
  --> a : NB + i < NB + NF;  si : 0 < sc (NB + i);  x : ¬NB + i < NB;  sj : 0 < sc (NB + j)
  --> y : ¬NB + j < NB;  l : NB + j ≤ NB + i  ⊢ (long)
  have B := mul_le_mul (h.2.2.2.2.2.2.2.2.2.2.2.2.2.1 i (by omega)) (h.2.2.2.2.2.2.2.2.2.2.2.2.2.1 j (by omega)) (by positivity) (by norm_num)
  --> B : (sc (NB + i) * ∑ k ∈ range (un (fg i)), |FW i k| * √√(Numerics.FT i k 1)) * (sc (NB + j) * ∑ k ∈ range (un (fg j)), |FW j k| * √√(Numerics.FT j k 1)) ≤ 5 * 5
  --> ⊢ (long)
  simp only [Nat.add_sub_cancel_left, CG, mul_sum _ _ (Numerics.p32 cpi/2), ← sum_sub_distrib]
  rw [abs_mul, abs_of_pos (mul_pos si sj)]
  calc _ ≤ sc (NB+i)*sc (NB+j) * ∑ k ∈ range (un (fg i)), ∑ l ∈ range (un (fg j)), 4e-18 * (|FW i k| * √√(Numerics.FT i k 1) * (|FW j l| * √√(Numerics.FT j l 1))) :=
        mul_le_mul_of_nonneg_left ((abs_sum_le_sum_abs ..).trans (suml fun k p => (abs_sum_le_sum_abs ..).trans (suml fun l q => cf_err (FT_pos h (j := i) (by omega) p) (FT_pos h (j := j) (by omega) q) _ _))) (by positivity)
    _ ≤ _ := by simp only [← mul_sum, ← sum_mul]; /-> ⊢ sc (NB + i) * sc (NB + j) * (4e-18 * ((∑ i_1 ∈ range (un (fg i)), |FW i i_1| * √√(Numerics.FT i i_1 1)) * ∑ i ∈ range (un (fg j)), |FW j i| * √√(Numerics.FT j i 1))) ≤ 1e-16 -/ linarith
def LL (i j : ℕ) := ∑ k ∈ range NN, qr (QQ i k) * qr (QQ j k)
omit h in lemma LL_comm (i j) : LL i j = LL j i := by simp only [LL, mul_comm]
lemma Q_tri {i j} (a : j < NN) (l : i < j) : qr (QQ i j) = 0 := by
  have := h.2.2.2.2.2.2.2.2.2.2.2.2.2.2.1 i (by omega) j a; rw [if_neg (by omega)] at this; /-> this : QQ i j = 1125899906842624 -/ norm_num [qr, this]
lemma GX_le (w) : qf NN w (fun i j => sc i*sc j*GX i j) ≤ qf NN w LL := by
  have E (i j) (a : i < NN) (b : j < NN) : |LL i j - sc i*sc j*GX i j - if i = j then (NN:ℝ)*0.0000000000000011 else 0| ≤ 0.0000000000000011 := by
    wlog l : j ≤ i generalizing i j
    --> this : ∀ (i j : ℕ), i < NN → j < NN → j ≤ i → |LL i j - sc i * sc j * GX i j - if i = j then ↑NN * 11e-16 else 0| ≤ 11e-16
    --> l : ¬j ≤ i
    · rw [LL_comm, GX_comm, mul_comm (sc i)]; /-> ⊢ |LL j i - sc j * sc i * GX j i - if i = j then ↑NN * 11e-16 else 0| ≤ 11e-16 -/ simpa only [eq_comm] using this j i b a (by omega)
    --> l : j ≤ i
    have A := h.2.2.2.2.2.2.2.2.2.2.2.2.2.2.1 i a j b; rw [if_pos l, GR, if_pos l] at A
    --> A : |qdot i j - (sc i * sc j * GR0 i j + if i = j then ↑NN * 11e-16 else 0)| ≤ 1e-15
    have e : qdot i j = LL i j := (natdot ..).trans (sum_subset (range_mono (by omega)) fun k x y => by rw [Q_tri h (i := j) (mem_range.1 x) (by simpa using y), mul_zero])
    have B := GX_err h a l; rw [e] at A; rw [abs_le] at *; /-> A : -1e-15 ≤ LL i j - … ∧ LL i j - (sc i * sc j * GR0 i j + if i = j then ↑NN * 11e-16 else 0) ≤ 1e-15;  B : -1e-16 ≤ sc i * sc j * (GX i j - GR0 i j) ∧ sc i * sc j * (GX i j - GR0 i j) ≤ 1e-16  ⊢ (-11e-16 ≤ …) ∧ (LL i j - sc i * sc j * GX i j - if i = j then ↑NN * 11e-16 else 0) ≤ 11e-16 -/ constructor <;> linarith [A.1, A.2, B.1, B.2]
  have := suml fun i a => suml fun j b => show -(0.0000000000000011/2)*(w i^2+w j^2) ≤ w i*(LL i j - sc i*sc j*GX i j - if i = j then (NN:ℝ)*0.0000000000000011 else 0)*w j by
    obtain ⟨x, y⟩ := abs_le.1 (E i j a b)
    --> a : i < NN;  b : j < NN
    --> x : -11e-16 ≤ LL i j - sc i * sc j * GX i j - if i = j then ↑NN * 11e-16 else 0
    --> y : (LL i j - sc i * sc j * GX i j - if i = j then ↑NN * 11e-16 else 0) ≤ 11e-16
    linarith [mul_le_mul_of_nonneg_left x (sq_nonneg (w i+w j)), mul_le_mul_of_nonneg_left y (sq_nonneg (w i-w j))]
  --> this : ∑ i ∈ range NN, ∑ i_1 ∈ range NN, -(11e-16 / 2) * (w i ^ 2 + w i_1 ^ 2) ≤ ∑ i ∈ range NN, ∑ i_1 ∈ range NN, w i * (LL i i_1 - sc i * sc i_1 * GX i i_1 - if i = i_1 then ↑NN * 11e-16 else 0) * w i_1
  change _ ≤ qf _ _ _ at this
  --> this : … ≤ qf NN w fun i j => LL i j - sc i * sc j * GX i j - if i = j then ↑NN * 11e-16 else 0
  simp only [qf_sub, qf_dg, ← mul_sum, sum_add_distrib, sum_const, card_range, nsmul_eq_mul] at this; /-> this : -(11e-16 / 2) * (↑NN * ∑ x ∈ range NN, w x ^ 2 + ↑NN * ∑ x ∈ range NN, w x ^ 2) ≤ (qf NN w LL - qf NN w fun i j => sc i * sc j * GX i j) - ↑NN * 11e-16 * ∑ x ∈ range NN, w x ^ 2 -/ linarith
lemma bessel (r : S) (o : ∀ i < NB, kf (gb i) r = 0) : ∃ z : ℕ → ℝ, ∑ i ∈ range NN, z i^2 ≤ kf r r ∧ (∀ i < NB, z i = 0) ∧ ∀ j < NF, dt NN z (fun k => qr (QQ (NB+j) k)) = sc (NB+j) * ip (rh j) r := by
  let v (i) := if i < NB then 0 else sc i * ip (rh (i-NB)) r
  have H (w : ℕ → ℝ) : 2 * ∑ i ∈ range NN, w i * v i ≤ kf r r + qf NN w LL := by
    grw [← GX_le h]
    --> ⊢ 2 * ∑ i ∈ range NN, w i * v i ≤ (kf r) r + qf NN w fun i j => sc i * sc j * GX i j
    let u := vc NB gb fun i => w i*sc i
    let ρ := vc NF rh fun j => w (NB+j)*sc (NB+j)
    have A : 2 * ip ρ (r-u) ≤ kf (r-u) (r-u) + qf NF (fun j => w (NB+j)*sc (NB+j)) CG := by
      refine le_of_eq_of_le ?_ ((lemH ((range NF).sigma fun j => range (un (fg j))) (fun p => mG (Numerics.FT p.1 p.2)) (fun p m => by simp at m; exact FT_pos h m.1 m.2) (fun p => w (NB+p.1)*sc (NB+p.1)*uc (fg p.1) p.2) (r-u)).trans_eq ?_)
      --> ⊢ 2 * (ip ρ) (r - u) = 2 * ∑ i ∈ (range NF).sigma fun j => range (un (fg j)), w (NB + i.fst) * sc (NB + i.fst) * uc (fg i.fst) i.snd * (ip (mG (Numerics.FT i.fst i.snd)).s) (r - u)
      · congr 1; /-> ⊢ (ip ρ) (r - u) = … -/ simp only [ρ, rh, vc_l, sum_sigma, mul_sum, mul_assoc]
      --> ⊢ (kf (r - u)) (r - u) + ∑ i ∈ (range NF).sigma fun j => range (un (fg j)), ∑ j ∈ (range NF).sigma fun j => range (un (fg j)), w (NB + i.fst) * sc (NB + i.fst) * uc (fg i.fst) i.snd * (w (NB + j.fst) * sc (NB + j.fst) * uc (fg j.fst) j.snd) / 4 * (p32 π * cou (mG (Numerics.FT i.fst i.snd)) (mG (Numerics.FT j.fst j.snd))) = …
      · congr 1; simp only [qf, CG, sum_sigma, mul_sum, sum_mul]; sx; rw [sum_comm]; sx; /-> x✝³ x✝² x✝¹ x✝ : ℕ  ⊢ w (NB + x✝³) * sc (NB + x✝³) * uc (fg x✝³) x✝¹ * (w (NB + x✝²) * sc (NB + x✝²) * uc (fg x✝²) x✝) / 4 * (p32 π * cou (mG (Numerics.FT x✝³ x✝¹)) (mG (Numerics.FT x✝² x✝))) = w (NB + x✝³) * sc (NB + x✝³) * (uc (fg x✝³) x✝¹ * uc (fg x✝²) x✝ / 4 * (p32 π * cou (mG (Numerics.FT x✝³ x✝¹)) (mG (Numerics.FT x✝² x✝)))) * (w (NB + x✝²) * sc (NB + x✝²)) -/ ring
    have B : kf u r = 0 := by rw [vc_l]; /-> ⊢ ∑ i ∈ range NB, w i * sc i * (kf (gb i)) r = 0 -/ exact sum_eq_zero fun i m => by rw [o i (mem_range.1 m), mul_zero]
    have C : ∑ i ∈ range NN, w i * v i = ip ρ r := by
      rw [NN, sum_range_add, sum_eq_zero fun i m => by simp [v, mem_range.1 m]]; /-> ⊢ 0 + ∑ x ∈ range NF, w (NB + x) * v (NB + x) = (ip ρ) r -/ simp [v, ρ, vc_l, mul_assoc]
    have D : qf NN w (fun i j => sc i*sc j*GX i j) = kf u u + ip u ρ + (ip ρ u + qf NF (fun j => w (NB+j)*sc (NB+j)) CG) := by
      simp only [u, ρ, vc_l]; simp only [vc_r]; rw [qf, NN, sum_range_add]; simp only [sum_range_add _ NB NF, sum_add_distrib, qf, mul_sum]
      congr 2 <;> refine sumc fun i a => sumc fun j b => ?_ <;> simp only [GX, a, b, if_true, if_false, add_lt_iff_neg_left, Nat.not_lt_zero, Nat.add_sub_cancel_left, ip_comm (gb _) (rh _)] <;> ring
    simp only [map_sub, LinearMap.sub_apply] at A; /-> A : 2 * ((ip ρ) r - (ip ρ) u) ≤ (kf r) r - (kf u) r - ((kf r) u - (kf u) u) + … -/ linarith [kf_comm u r, ip_comm u ρ]
  obtain ⟨w, e⟩ := solv NN v LL LL_comm _ H
  --> w : ℕ → ℝ;  e : ∀ i < NN, ∑ j ∈ range NN, w j * LL i j = v i
  let z (k) := dt NN w fun j => qr (QQ j k)
  have Z (i) (a : i < NN) : dt NN z (fun k => qr (QQ i k)) = v i := by rw [← e i a]; simp only [z, dt, LL, mul_sum]; rw [sum_comm]; sx; /-> ⊢ qr (QQ i x✝) * (qr (QQ x✝¹ x✝) * w x✝¹) = w x✝¹ * (qr (QQ i x✝) * qr (QQ x✝¹ x✝)) -/ ring
  refine ⟨z, ?_, fun i => ?_, fun j a => by rw [Z _ (by unfold NN; omega)]; /-> j : ℕ;  a : j < NF  ⊢ v (NB + j) = sc (NB + j) * (ip (rh j)) r -/ simp [v]⟩
  --> ⊢ ∑ i ∈ range NN, z i ^ 2 ≤ (kf r) r
  · have A : qf NN w LL = ∑ i ∈ range NN, z i^2 := by unfold LL; /-> ⊢ (qf NN w fun i j => ∑ k ∈ range NN, qr (QQ i k) * qr (QQ j k)) = ∑ i ∈ range NN, z i ^ 2 -/ simp only [qf_sum, qf_rk, sq, z]
    have B : qf NN w LL = ∑ i ∈ range NN, w i * v i := sumc fun i a => by rw [← e i a, mul_sum]; sx; /-> i : ℕ;  a : i < NN;  x✝ : ℕ  ⊢ w i * LL i x✝ * w x✝ = w i * (w x✝ * LL i x✝) -/ ring
    linarith [H w]
  --> i : ℕ  ⊢ i < NB → z i = 0
  induction i using Nat.strong_induction_on with | _ i ih => ?_
  --> ih : ∀ m < i, m < NB → z m = 0
  intro a; have b : i < NN := by unfold NN; /-> a : i < NB  ⊢ i < NB + NF -/ omega
  --> a : i < NB
  have := Z i b; rw [dt, sum_eq_single_of_mem i (mem_range.2 b)] at this
  --> this : qr (QQ i i) * z i = v i
  · exact (mul_eq_zero.1 (this.trans (if_pos a))).resolve_left (h.2.2.2.2.2.2.2.2.2.2.2.2.2.2.2.2.2.2.2.1 i a).ne'
  --> this : ∑ i_1 ∈ range NN, qr (QQ i i_1) * z i_1 = v i  ⊢ ∀ b ∈ range NN, b ≠ i → qr (QQ i b) * z b = 0
  · intro k m n; rcases n.lt_or_gt with n | n; rw [ih k n (by omega), mul_zero]; /-> k : ℕ;  m : k ∈ range NN;  n✝ : k ≠ i;  n : i < k  ⊢ qr (QQ i k) * z k = 0 -/ rw [Q_tri h (mem_range.1 m) n, zero_mul]
lemma outer (r : S) : ∑ q ∈ range 3, wf (TB q) r r/2 ≤ c0 0/2*kf r r + c0 1*ip r r + ∑ g ∈ range 13, (wf (UB id g) r r - wf (UB abs g) r r/5) + ∑ k ∈ range NK, (sc (NB+(NB+k))*ip (gb (NB+k)) r)^2 := by
  let g (k) := mG (PG (NB+k))
  have p (k) (a : k < NK) : 0 < (g k).a := h.2.2.2.2.2.2.2.1 (NB+k) (by omega)
  have e (z k x) (a : k < NK) : (mG (BG z k)).f x = (if z = 0 then -kw k else kw k*(g k).a) * (g k).b x := by
    rw [b_ap (p k a).le]; simp [g, mk_f, BG, a, PG, PW]; /-> ⊢ (if z = 0 then -(kw k * rexp (-(PD (NB + k) 1 * ∑ x_1, (x.ofLp x_1 - PD (NB + k) (↑x_1 + 2)) ^ 2))) else kw k * PD (NB + k) 1 * rexp (-(PD (NB + k) 1 * ∑ x_1, (x.ofLp x_1 - PD (NB + k) (↑x_1 + 2)) ^ 2))) = if z = 0 then -(kw k * rexp (-(PD (NB + k) 1 * ∑ x_1, (x.ofLp x_1 - PD (NB + k) (↑x_1 + 2)) ^ 2))) else kw k * (mG (PG (NB + k))).a * rexp (-(PD (NB + k) 1 * ∑ x_1, (x.ofLp x_1 - PD (NB + k) (↑x_1 + 2)) ^ 2)) -/ rfl
  have A := (HI.sum' univ fun d => .sum' (range NK) fun k => (hwf (g k).b (D d r) (D d r)).mul (kw k)).le (.sum' univ fun d => (hip (D d r) (D d r)).mul (c0 0)) fun x => sum_le_sum fun d _ => by
    --> x : Space;  d : Fin 3;  x✝ : d ∈ univ
    --> ⊢ ∑ i ∈ range NK, kw i * ((g i).b x * (((D d) r) x * ((D d) r) x)) ≤ c0 0 * (((D d) r) x * ((D d) r) x)
    have := tree (h.2.2.2.2.2.2.2.2.1 0 (by omega)) x
    --> this : 0 ≤ c0 0 + ∑ k ∈ range (bn 0), (mG (BG 0 k)).f x
    rw [show bn 0 = NK from rfl, sumc fun k => e 0 k x] at this
    --> this : 0 ≤ c0 0 + ∑ i ∈ range NK, (if 0 = 0 then -kw i else kw i * (g i).a) * (g i).b x
    simp only [← mul_assoc (kw _), ← sum_mul]; /-> ⊢ (∑ i ∈ range NK, kw i * (g i).b x) * (((D d) r) x * ((D d) r) x) ≤ c0 0 * (((D d) r) x * ((D d) r) x) -/ exact mul_le_mul_of_nonneg_right (by simpa using this) (mul_self_nonneg _)
  --> A : ∑ i, ∑ i_1 ∈ range NK, kw i_1 * ((wf (g i_1).b) ((D i) r)) ((D i) r) ≤ ∑ i, c0 0 * (ip ((D i) r)) ((D i) r)
  rw [sum_comm] at A; simp only [← mul_sum, ← kf_def] at A
  --> A : ∑ x ∈ range NK, kw x * ∑ i, ((wf (g x).b) ((D i) r)) ((D i) r) ≤ c0 0 * (kf r) r
  have B := (HI.sum' (range 3) fun q => (hwf (TB q) r r).mul (1/2)).le ((((hip r r).mul (c0 1)).add (.sum' (range NK) fun k => (hwf (g k).b r r).mul (kw k*(g k).a))).add (.sum' (range 13) fun g => (hwf (UB id g) r r).sub ((hwf (UB abs g) r r).mul (1/5)))) fun x => by
    --> x : Space
    --> ⊢ ∑ i ∈ range 3, 1 / 2 * ((TB i) x * (r x * r x)) ≤ c0 1 * (r x * r x) + ∑ i ∈ range NK, kw i * (g i).a * ((g i).b x * (r x * r x)) + ∑ i ∈ range 13, ((UB id i) x * (r x * r x) - 1 / 5 * ((UB abs i) x * (r x * r x)))
    have T := tree (h.2.2.2.2.2.2.2.2.1 1 (by omega)) x
    --> T : 0 ≤ c0 1 + ∑ k ∈ range (bn 1), (mG (BG 1 k)).f x
    have e1 : ∑ k ∈ range 208, (mG (BG 1 (NK+k))).f x = ∑ g ∈ range 13, (UB id g x - 1/5*UB abs g x) := by
      rw [sum2 16 13]; refine sumc fun g a => ?_
      --> p : ∀ k < NK, 0 < (g✝ k).a
      --> e : ∀ (z k : ℕ) (x : Space), k < NK → (mG (BG z k)).f x = (if z = 0 then -kw k else kw k * (g✝ k).a) * (g✝ k).b x
      --> A : ∑ x ∈ range NK, kw x * ∑ i, ((wf (g✝ x).b) ((D i) r)) ((D i) r) ≤ c0 0 * (kf r) r;  g : ℕ
      --> a : g < 13
      --> ⊢ ∑ l ∈ range 16, (mG (BG 1 (NK + (16 * g + l)))).f x = (UB id g) x - 1 / 5 * (UB abs g) x
      simp only [UB, C_sum, C_smul, mul_sum, ← sum_sub_distrib]; rw [← sum_lt (h.2.2.2.2.2.2.2.2.2.2.2.2.2.2.2.2.2.2.2.2.1 g a)]; refine sumc fun k b => ?_
      --> k : ℕ;  b : k < 16
      --> ⊢ (mG (BG 1 (NK + (16 * g + k)))).f x = if k < un g then id (uc g k) * (mG (UG g k)).b x - 1 / 5 * (|uc g k| * (mG (UG g k)).b x) else 0
      unfold BG; simp only [add_lt_iff_neg_left, Nat.not_lt_zero, if_false, Nat.add_sub_cancel_left, if_pos (show 16*g+k < 208 by omega), BG1, AT_f, show (16*g+k)/16 = g by omega, show (16*g+k)%16 = k by omega]
      --> ⊢ (if k < un g then uc g k - |uc g k| / 5 else 0) * rexp (-ua g k * ‖x - R (uA g k)‖ ^ 2) = …
      split_ifs with c; swap; /-> c : ¬k < un g  ⊢ 0 * rexp (-ua g k * ‖x - R (uA g k)‖ ^ 2) = 0 -/ simp
      --> c : k < un g  ⊢ (uc g k - |uc g k| / 5) * … = …
      rw [b_ap (g := mG (UG g k)) (h.2.2.2.2.2.1.1 g (by omega) k c).1]; unfold UG; rw [AT_f, id]; /-> ⊢ … = uc g k * (1 * rexp (-ua g k * ‖x - R (uA g k)‖ ^ 2)) - 1 / 5 * (|uc g k| * (1 * rexp (-ua g k * ‖x - R (uA g k)‖ ^ 2))) -/ ring
    have e2 : ∑ k ∈ range 144, (mG (BG 1 (NK+(208+k)))).f x = -∑ q ∈ range 3, 1/2*TB q x := by
      rw [sum2 8 18, sum2 6 3]; simp only [TB, KB, C_sum, C_smul, mul_sum, ← sum_neg_distrib]; refine sumc fun q a => sumc fun l b => sumc fun m c => ?_
      --> q : ℕ;  a : q < 3;  l : ℕ;  b : l < 6;  m : ℕ;  c : m < 8
      --> ⊢ (mG (BG 1 (NK + (208 + (8 * (6 * q + l) + m))))).f x = -(1 / 2 * (tau (6 * q + l) * (mG (KG (6 * q + l) m)).b x))
      rw [b_ap (KG_pos h (by omega) m)]; generalize 6*q+l = p
      --> p : ℕ  ⊢ (mG (BG 1 (NK + (208 + (8 * p + m))))).f x = -(1 / 2 * (tau p * (mG (KG p m)).f x))
      unfold BG; simp only [add_lt_iff_neg_left, Nat.not_lt_zero, if_false, Nat.add_sub_cancel_left, BG2, AT_f, show (8*p+m)/8 = p by omega, show (8*p+m)%8 = m by omega]
      --> ⊢ -tau p / 2 * KG p m 0 * rexp (-KG p m 1 * ‖x - R (pA p)‖ ^ 2) = -(1 / 2 * (tau p * (mG (KG p m)).f x))
      rw [show mG (KG p m) = mG (AT (KG p m 0) (KG p m 1) (pA p)) from rfl, AT_f]; /-> ⊢ … = -(1 / 2 * (tau p * (KG p m 0 * rexp (-KG p m 1 * ‖x - R (pA p)‖ ^ 2)))) -/ ring
    rw [show bn 1 = NK+(208+144) from rfl, sum_range_add, sum_range_add, sumc fun k => e 1 k x, e1, e2] at T
    --> T : 0 ≤ c0 1 + (∑ i ∈ range NK, (if 1 = 0 then -kw i else kw i * (g i).a) * (g i).b x + (∑ g ∈ range 13, ((UB id g) x - 1 / 5 * (UB abs g) x) + -∑ q ∈ range 3, 1 / 2 * (TB q) x))
    have := mul_self_nonneg (r x); generalize r x*r x = s at this
    --> s : ℝ;  this : 0 ≤ s
    --> ⊢ ∑ i ∈ range 3, 1 / 2 * ((TB i) x * s) ≤ c0 1 * s + ∑ i ∈ range NK, kw i * (g i).a * ((g i).b x * s) + ∑ i ∈ range 13, ((UB id i) x * s - 1 / 5 * ((UB abs i) x * s))
    simp only [← mul_assoc, ← sub_mul, ← sum_mul, ← add_mul]; simp only [one_ne_zero, if_false] at T; /-> T : 0 ≤ c0 1 + (∑ x_1 ∈ range NK, kw x_1 * (g x_1).a * (g x_1).b x + …)  ⊢ (∑ i ∈ range 3, 1 / 2 * (TB i) x) * s ≤ (c0 1 + ∑ i ∈ range NK, kw i * (g i).a * (g i).b x + ∑ i ∈ range 13, ((UB id i) x - 1 / 5 * (UB abs i) x)) * s -/ exact mul_le_mul_of_nonneg_right (by linarith) this
  --> B : ∑ i ∈ range 3, 1 / 2 * ((wf (TB i)) r) r ≤ c0 1 * (ip r) r + ∑ i ∈ range NK, kw i * (g i).a * ((wf (g i).b) r) r + ∑ i ∈ range 13, (((wf (UB id i)) r) r - 1 / 5 * ((wf (UB abs i)) r) r)
  have C : ∑ k ∈ range NK, kw k*(g k).a*wf (g k).b r r ≤ ∑ k ∈ range NK, ((kw k*∑ d, wf (g k).b (D d r) (D d r))/2 + (sc (NB+(NB+k))*ip (gb (NB+k)) r)^2) := suml fun k a => by
    --> k : ℕ;  a : k < NK
    --> ⊢ kw k * (g k).a * ((wf (g k).b) r) r ≤ (kw k * ∑ d, ((wf (g k).b) ((D d) r)) ((D d) r)) / 2 + …
    obtain ⟨x, (y : kw k*((g k).a/Z.p32 (π/(g k).a)) ≤ _)⟩ := h.2.2.2.2.2.2.2.2.2.2.2.2.1.2.2 k a
    --> x : 0 ≤ kw k;  y : kw k * ((g k).a / p32 (π / (g k).a)) ≤ sc (NB + (NB + k)) ^ 2
    rw [show gb (NB+k) = (g k).s from rfl]
    --> ⊢ kw k * (g k).a * ((wf (g k).b) r) r ≤ … + (sc (NB + (NB + k)) * (ip (g k).s) r) ^ 2
    linarith [mul_le_mul_of_nonneg_left (poi (p k a) rfl r) x, mul_le_mul_of_nonneg_right y (sq_nonneg (ip (g k).s r))]
  simp only [sum_add_distrib, sum_sub_distrib, ← sum_div, ← mul_sum] at B C ⊢; /-> B : 1 / 2 * ∑ i ∈ range 3, ((wf (TB i)) r) r ≤ … + (∑ x ∈ range 13, ((wf (UB id x)) r) r - 1 / 5 * ∑ i ∈ range 13, ((wf (UB abs i)) r) r);  C : … ≤ (∑ i ∈ range NK, kw i * ∑ d, ((wf (g i).b) ((D d) r)) ((D d) r)) / 2 + ∑ x ∈ range NK, (sc (NB + (NB + x)) * (ip (gb (NB + x))) r) ^ 2  ⊢ (∑ i ∈ range 3, ((wf (TB i)) r) r) / 2 ≤ … + (∑ x ∈ range 13, ((wf (UB id x)) r) r - (∑ i ∈ range 13, ((wf (UB abs i)) r) r) / 5) + … -/ linarith
lemma UB_g (w) {g a b} (x : g < 13) (y : a < NB) (z : b < NB) : wf (UB w g) (gb a) (gb b) = ∑ k ∈ range (un g), w (uc g k) * G.ov (mG (UG g k)) (mG (PM a b)) := by
  simp only [UB, wf_sum, wf_smul]; /-> ⊢ ∑ x ∈ range (un g), w (uc g x) * ((wf (mG (UG g x)).b) (gb a)) (gb b) = … -/ exact sumc fun k l => congrArg _ (wf_eq (k := mG (UG g k)) (h.2.2.2.2.2.1.1 g (by omega) k l).1 (PG_pos h y) (PG_pos h z))
lemma inner_ (v : ℕ → ℝ) (r u : S) (e : u = vc NB gb v) : qf NB v M1 + 2 * ∑ j ∈ range NU, dt NB v (PU · j) * wf (UB id (ug j)) (gb (up j)) r + ∑ g ∈ range 13, (wf (UB id g) r r - wf (UB abs g) r r/5) ≤
    kt*kf u u - 2*c0 1*ip u u + ∑ g ∈ range 13, wf (UB id g) (u+r) (u+r) - ∑ q ∈ range 3, (∑ b ∈ range NB, er q b * v b^2)/2 := by
  let p (j) := dt NB v (PU · j)
  let y (g) := vc NU (fun j => gb (up j)) fun j => if ug j = g then p j else 0
  have ok := h.2.2.2.2.2.2.2.2.2.2.2.2.1.1
  --> ok : ∀ j < NU, ug j < 13 ∧ up j < NB
  have Y (β : ℕ → BF) (s : ℕ → S) : ∑ g ∈ range 13, β g (y g) (s g) = ∑ j ∈ range NU, p j * β (ug j) (gb (up j)) (s (ug j)) := by
    simp only [y, vc_l]; rw [sum_comm]; /-> ⊢ ∑ y ∈ range NU, ∑ x ∈ range 13, (if ug y = x then p y else 0) * ((β x) (gb (up y))) (s x) = … -/ exact sumc fun j a => by simp [(ok j a).1]
  have W (j) (a : j < NU) : dt NB v (WP · j) = wf (UB abs (ug j)) (gb (up j)) ((2:ℝ) • u - y (ug j)) := by
    have w (c) (b : c < NB) : wf (UB abs (ug j)) (gb (up j)) (gb c) = WU j c := UB_g h abs (ok j a).1 (ok j a).2 b
    simp only [WP, dt_sub, dt_mul, dt_sum, map_sub, map_smul, smul_eq_mul, e, y, vc_r]; congr 1
    --> ⊢ 2 * dt NB v (WU j) = 2 * ∑ i ∈ range NB, v i * ((wf (UB abs (ug j))) (gb (up j))) (gb i)
    · exact congrArg _ (sumc fun c b => by rw [w c b, mul_comm])
    --> ⊢ (∑ k ∈ range NU, dt NB v fun i => if ug k = ug j then WU j (up k) * PU i k else 0) = ∑ i ∈ range NU, (if ug i = ug j then p i else 0) * ((wf (UB abs (ug j))) (gb (up j))) (gb (up i))
    · refine sumc fun k b => ?_; rw [w _ (ok k b).2]; split_ifs; rw [dt_mul, mul_comm]; /-> k : ℕ;  b : k < NU;  h✝ : ¬ug k = ug j  ⊢ (dt NB v fun i => 0) = 0 * WU j (up k) -/ simp [dt]
  have M : qf NB v M1 = qf NB v fun a b => kt*kf (gb a) (gb b) + ∑ g ∈ range 13, (wf (UB id g) (gb a) (gb b) - 5*wf (UB abs g) (gb a) (gb b)) - 2*c0 1*ip (gb a) (gb b) + 5*∑ j ∈ range NU, PU a j*WP b j - if a = b then (∑ q ∈ range 3, er q a)/2 else 0 := by
    refine qf_cg _ _ fun a x b z => ?_
    --> a : ℕ;  x : a < NB;  b : ℕ;  z : b < NB
    --> ⊢ M1 a b = kt * (kf (gb a)) (gb b) + ∑ g ∈ range 13, (((wf (UB id g)) (gb a)) (gb b) - 5 * ((wf (UB abs g)) (gb a)) (gb b)) - 2 * c0 1 * (ip (gb a)) (gb b) + 5 * ∑ j ∈ range NU, PU a j * WP b j - if a = b then (∑ q ∈ range 3, er q a) / 2 else 0
    have : UU (max a b) (min a b) = ∑ g ∈ range 13, (wf (UB id g) (gb a) (gb b) - 5*wf (UB abs g) (gb a) (gb b)) := by
      wlog l : b ≤ a generalizing a b
      --> this : ∀ a < NB, ∀ b < NB, b ≤ a → UU (max a b) (min a b) = ∑ g ∈ range 13, (((wf (UB id g)) (gb a)) (gb b) - 5 * ((wf (UB abs g)) (gb a)) (gb b))
      --> l : ¬b ≤ a
      · rw [max_comm, min_comm, this b z a x (by omega)]; /-> ⊢ ∑ g ∈ range 13, (((wf (UB id g)) (gb b)) (gb a) - 5 * ((wf (UB abs g)) (gb b)) (gb a)) = … -/ simp only [wf_comm _ (gb a)]
      --> l : b ≤ a
      rw [max_eq_left l, min_eq_right l, UU, if_pos l]; refine sumc fun g c => ?_
      --> g : ℕ;  c : g < 13
      --> ⊢ ∑ k ∈ range (un g), (uc g k - 5 * |uc g k|) * Numerics.ov (UG g k 0) (UG g k 1) (UG g k 2) (UG g k 3) (UG g k 4) (PM a b 0) (PM a b 1) (PM a b 2) (PM a b 3) (PM a b 4) = ((wf (UB id g)) (gb a)) (gb b) - 5 * ((wf (UB abs g)) (gb a)) (gb b)
      rw [UB_g h _ c x z, UB_g h _ c x z, mul_sum, ← sum_sub_distrib]; simp only [← mul_assoc, ← sub_mul]; /-> ⊢ … = ∑ x ∈ range (un g), (id (uc g x) - 5 * |uc g x|) * (mG (UG g x)).ov (mG (PM a b)) -/ rfl
    rw [← this, SS_eq h x z, gb, gb, kf_eq (PG_pos h x) (PG_pos h z)]; /-> ⊢ M1 a b = kt * (mG (PG a)).kin (mG (PG b)) + UU (max a b) (min a b) - 2 * c0 1 * SS a b + 5 * ∑ j ∈ range NU, PU a j * WP b j - … -/ rfl
  simp only [qf_add, qf_sub, qf_mul, qf_sum, qf_dg, ← vc_q, ← e] at M; simp only [qf_rk] at M
  --> M : qf NB v M1 = (kt * (kf u) u + ∑ x ∈ range 13, (((wf (UB id x)) u) u - 5 * ((wf (UB abs x)) u) u) - 2 * c0 1 * (ip u) u + 5 * ∑ x ∈ range NU, (dt NB v fun i => PU i x) * dt NB v fun j => WP j x) - ∑ i ∈ range NB, (∑ q ∈ range 3, er q i) / 2 * v i ^ 2
  rw [sumc (n := NU) fun j a => by rw [W j a], ← Y (fun g => wf (UB abs g)) fun g => (2:ℝ) • u - y g] at M
  --> M : qf NB v M1 = … + 5 * ∑ g ∈ range 13, ((wf (UB abs g)) (y g)) (2 • u - y g) - …
  rw [M, ← Y (fun g => wf (UB id g)) fun _ => r]
  --> ⊢ kt * (kf u) u + ∑ x ∈ range 13, (((wf (UB id x)) u) u - 5 * ((wf (UB abs x)) u) u) - 2 * c0 1 * (ip u) u + 5 * ∑ g ∈ range 13, ((wf (UB abs g)) (y g)) (2 • u - y g) - ∑ i ∈ range NB, (∑ q ∈ range 3, er q i) / 2 * v i ^ 2 + 2 * ∑ g ∈ range 13, ((wf (UB id g)) (y g)) r + … ≤ …
  have E : ∑ q ∈ range 3, (∑ b ∈ range NB, er q b * v b^2)/2 = ∑ a ∈ range NB, (∑ q ∈ range 3, er q a)/2*v a^2 := by simp only [sum_div, sum_mul]; rw [sum_comm]; sx; /-> x✝¹ x✝ : ℕ  ⊢ er x✝ x✝¹ * v x✝¹ ^ 2 / 2 = er x✝ x✝¹ / 2 * v x✝¹ ^ 2 -/ ring
  have K : ∀ g < 13, wf (UB id g) u u - 5*wf (UB abs g) u u + 5*wf (UB abs g) (y g) ((2:ℝ) • u - y g) + 2*wf (UB id g) (y g) r + (wf (UB id g) r r - wf (UB abs g) r r/5) ≤ wf (UB id g) (u+r) (u+r) := fun g a => by
    --> g : ℕ;  a : g < 13
    --> ⊢ ((wf (UB id g)) u) u - 5 * ((wf (UB abs g)) u) u + 5 * … + 2 * ((wf (UB id g)) (y g)) r + … ≤ ((wf (UB id g)) (u + r)) (u + r)
    generalize y g = y
    --> Y : ∀ (β : ℕ → BF) (s : ℕ → S), ∑ g ∈ range 13, ((β g) (y✝ g)) (s g) = …
    --> W : ∀ j < NU, (dt NB v fun x => WP x j) = ((wf (UB abs (ug j))) (gb (up j))) (2 • u - y✝ (ug j))
    --> M : qf NB v M1 = … + 5 * ∑ g ∈ range 13, ((wf (UB abs g)) (y✝ g)) (2 • u - y✝ g) - …;  y : S
    --> ⊢ … + 5 * ((wf (UB abs g)) y) (2 • u - y) + 2 * ((wf (UB id g)) y) r + … ≤ ((wf (UB id g)) (u + r)) (u + r)
    have P (s : S) := ((((hwf (UB abs g) s s).mul 25).add ((hwf (UB id g) s r).mul 10)).add (hwf (UB abs g) r r)).pos fun x => by
      --> s : S;  x : Space
      --> ⊢ 0 ≤ 25 * ((UB abs g) x * (s x * s x)) + 10 * ((UB id g) x * (s x * r x)) + (UB abs g) x * (r x * r x)
      have : |UB id g x| ≤ UB abs g x := by
        simp only [UB, C_sum, C_smul]; refine (abs_sum_le_sum_abs ..).trans (suml fun k b => ?_)
        --> k : ℕ;  b : k < un g  ⊢ |id (uc g k) * (mG (UG g k)).b x| ≤ |uc g k| * (mG (UG g k)).b x
        rw [b_ap (g := mG (UG g k)) (h.2.2.2.2.2.1.1 g (by omega) k b).1]; unfold UG; /-> ⊢ |id (uc g k) * (mG fun t => AT 1 (ua g k) (uA g k) t).f x| ≤ |uc g k| * (mG fun t => AT 1 (ua g k) (uA g k) t).f x -/ simp [AT_f]
      linarith [mul_le_mul_of_nonneg_left (abs_le.1 this).1 (sq_nonneg (5*s x+r x)), mul_le_mul_of_nonneg_left (abs_le.1 this).2 (sq_nonneg (5*s x-r x))]
    --> P : ∀ (s : S), 0 ≤ 25 * ((wf (UB abs g)) s) s + 10 * ((wf (UB id g)) s) r + ((wf (UB abs g)) r) r
    have := P (u-y)
    --> this : 0 ≤ 25 * ((wf (UB abs g)) (u - y)) (u - y) + 10 * ((wf (UB id g)) (u - y)) r + ((wf (UB abs g)) r) r
    simp only [map_sub, map_add, map_smul, smul_eq_mul, LinearMap.sub_apply, LinearMap.add_apply, wf_comm _ u y, wf_comm _ r u] at this ⊢; /-> this : 0 ≤ 25 * (((wf (UB abs g)) u) u - ((wf (UB abs g)) y) u - (((wf (UB abs g)) y) u - ((wf (UB abs g)) y) y)) + 10 * (((wf (UB id g)) u) r - ((wf (UB id g)) y) r) + ((wf (UB abs g)) r) r  ⊢ … + 5 * (2 * ((wf (UB abs g)) y) u - ((wf (UB abs g)) y) y) + 2 * ((wf (UB id g)) y) r + … ≤ ((wf (UB id g)) u) u + ((wf (UB id g)) u) r + (((wf (UB id g)) u) r + ((wf (UB id g)) r) r) -/ linarith
  have := suml K; simp only [sum_add_distrib, ← mul_sum] at this; /-> this : ∑ x ∈ range 13, (((wf (UB id x)) u) u - 5 * ((wf (UB abs x)) u) u) + 5 * ∑ i ∈ range 13, ((wf (UB abs i)) (y i)) (2 • u - y i) + 2 * ∑ i ∈ range 13, ((wf (UB id i)) (y i)) r + ∑ x ∈ range 13, (((wf (UB id x)) r) r - ((wf (UB abs x)) r) r / 5) ≤ ∑ i ∈ range 13, ((wf (UB id i)) (u + r)) (u + r) -/ linarith
def Xv (k : ℕ) := vc NB gb (XV k)
lemma XO_eq (k l) : ip (Xv k) (Xv l) = XO k l := by
  rw [Xv, vc_l]; refine sumc fun c a => ?_; rw [Xv, vc_r]; congr 1; /-> c : ℕ;  a : c < NB  ⊢ ∑ i ∈ range NB, XV l i * (ip (gb c)) (gb i) = XS l c -/ exact sumc fun d b => by rw [SS_eq h a b]
lemma onebody (ψ : S) : 0 ≤ 1/2*kf ψ ψ + ∑ A ∈ range 6, -RR A 0 * nu (R A) (sm ψ ψ) + 1*wf VB ψ ψ + mu*ip ψ ψ + 1/2*∑ q ∈ range 3, ∑ a ∈ range (na q), Un q a ψ + ∑ k ∈ range NX, dv k * ip (Xv k) ψ^2 := by
  obtain ⟨c, hc⟩ := solv NB (fun i => kf (gb i) ψ) (fun i j => kf (gb i) (gb j)) (fun _ _ => kf_comm ..) (kf ψ ψ) fun w => by
    --> w : ℕ → ℝ
    --> ⊢ 2 * ∑ i ∈ range NB, w i * (kf (gb i)) ψ ≤ (kf ψ) ψ + qf NB w fun i j => (kf (gb i)) (gb j)
    rw [← vc_q, ← vc_l]; have := kf_pos (ψ - vc NB gb w); simp only [map_sub, LinearMap.sub_apply] at this; /-> this : 0 ≤ (kf ψ) ψ - (kf (vc NB gb w)) ψ - ((kf ψ) (vc NB gb w) - (kf (vc NB gb w)) (vc NB gb w))  ⊢ 2 * (kf (vc NB gb w)) ψ ≤ (kf ψ) ψ + (kf (vc NB gb w)) (vc NB gb w) -/ linarith [kf_comm ψ (vc NB gb w)]
  --> c : ℕ → ℝ;  hc : ∀ i < NB, ∑ j ∈ range NB, c j * (kf (gb i)) (gb j) = (kf (gb i)) ψ
  obtain ⟨u, eu⟩ : ∃ u, u = vc NB gb c := ⟨_, rfl⟩
  obtain ⟨r, er'⟩ : ∃ r, ψ = u + r := ⟨ψ-u, by abel⟩
  have o (i) (a : i < NB) : kf (gb i) r = 0 := by have := hc i a; rw [← vc_r, ← eu, er', map_add] at this; /-> this : (kf (gb i)) u = (kf (gb i)) u + (kf (gb i)) r -/ linarith
  have KK : kf ψ ψ = kf u u + kf r r := by
    have : kf u r = 0 := by rw [eu, vc_l]; /-> ⊢ ∑ i ∈ range NB, c i * (kf (gb i)) r = 0 -/ exact sum_eq_zero fun i m => by rw [o i (mem_range.1 m), mul_zero]
    simp [er', kf_comm r u, this]
  obtain ⟨z, z1, z0, ze⟩ := bessel h r o
  --> z : ℕ → ℝ;  z1 : ∑ i ∈ range NN, z i ^ 2 ≤ (kf r) r;  z0 : ∀ i < NB, z i = 0
  --> ze : ∀ j < NF, (dt NN z fun k => qr (QQ (NB + j) k)) = sc (NB + j) * (ip (rh j)) r
  let v (i) := if i < NB then c i else z i
  have ev : u = vc NB gb v := eu.trans (sum_congr rfl fun i m => by simp [v, mem_range.1 m])
  have n1 : NB ≤ NN := by unfold NN; /-> ⊢ NB ≤ NB + NF -/ omega
  have n2 : 2*NB ≤ NN := by unfold NN NF; /-> ⊢ 2 * NB ≤ NB + (NB + NK + NU) -/ omega
  have q0 : qr 1125899906842624 = 0 := by norm_num [qr]
  have Q (j) (a : j < NB+NK+NU) : dt NN v (fun i => qr (QT i j)) = sc (NB+j) * ip (rh j) r := by
    rw [← ze j a]; refine sumc fun i _ => ?_; /-> i : ℕ;  x✝ : i < NN  ⊢ (fun i => qr (QT i j)) i * v i = (fun k => qr (QQ (NB + j) k)) i * z i -/ by_cases l : i < NB <;> simp [QT, v, l, q0, z0]
  have L (c) (a : c < NB) : dt (2*NB) v (LA · c) = ip (gb c) ψ := by
    change dt _ _ (fun i => (if i < NB then SS c i else 0) + 1/sc (NB+c) * qr (QT i c)) = _
    --> ⊢ (dt (2 * NB) v fun i => (if i < NB then SS c i else 0) + 1 / sc (NB + c) * qr (QT i c)) = (ip (gb c)) ψ
    have : dt (2*NB) v (fun i => qr (QT i c)) = dt NN v (fun i => qr (QT i c)) := sum_subset (range_mono n2) fun i x y => by
      --> i : ℕ;  x : i ∈ range NN;  y : i ∉ range (2 * NB)  ⊢ (fun i => qr (QT i c)) i * v i = 0
      rw [mem_range] at x y; beta_reduce; /-> x : i < NN;  y : ¬i < 2 * NB  ⊢ qr (QT i c) * v i = 0 -/ rw [QT, if_neg (by omega), Q_tri h x (by omega), zero_mul]
    rw [dt_add, dt_lt _ _ (by omega), dt_mul, this, Q c (by omega), rh_ip' h (by omega), one_div, inv_mul_cancel_left₀ (h.2.2.2.2.2.2.2.2.2.2.2.2.1.2.1 _ (by omega)).ne', er', map_add, ev, vc_r]
    --> ⊢ dt NB v (SS c) + (ip (gb c)) r = ∑ i ∈ range NB, v i * (ip (gb c)) (gb i) + (ip (gb c)) r
    congr 1; /-> ⊢ dt NB v (SS c) = ∑ i ∈ range NB, v i * (ip (gb c)) (gb i) -/ exact sumc fun i b => by rw [SS_eq h a b, mul_comm]
  have X (k) : dt (2*NB) v (XL · k) = ip (Xv k) ψ := by simp only [XL, dt_sum, dt_mul, Xv, vc_l]; /-> ⊢ (∑ x ∈ range NB, XV k x * dt (2 * NB) v fun i => LA i x) = ∑ i ∈ range NB, XV k i * (ip (gb i)) ψ -/ exact sumc fun c a => by rw [L c a]
  have A : qf (2*NB) v M2 ≤ ∑ q ∈ range 3, (1/2*∑ a ∈ range (na q), Un q a ψ + wf (TB q) r r/2 + (∑ b ∈ range NB, er q b * v b^2)/2) + ∑ k ∈ range NX, (mu1+dv k)*ip (Xv k) ψ^2 := by
    unfold M2; simp only [qf_add, qf_sum, qf_mul]; simp only [qf_rk, X, ← sq]
    --> ⊢ (∑ x ∈ range 3, ∑ x_1 ∈ range (nb x), (dt (2 * NB) v fun i => LA i (off x + x_1)) * dt (2 * NB) v fun j => YY x j x_1) + ∑ x ∈ range NX, (mu1 + dv x) * (ip (Xv x)) ψ ^ 2 ≤ … + ∑ x ∈ range NX, (mu1 + dv x) * (ip (Xv x)) ψ ^ 2
    refine add_le_add (suml fun q hq => ?_) le_rfl
    --> q : ℕ;  hq : q < 3
    --> ⊢ (∑ x ∈ range (nb q), (dt (2 * NB) v fun i => LA i (off q + x)) * dt (2 * NB) v fun j => YY q j x) ≤ … + …
    rw [← sub_le_iff_le_add, ← sub_le_iff_le_add]; refine le_of_eq_of_le ?_ (block h hq v r ψ (ev ▸ er')); congr 2
    --> ⊢ … = 1 / 2 * qf (nb q) (lv q ψ) (HH q) + ∑ b ∈ range NB, v b * dt (nb q) (lv q ψ) (FD q b) - (↑NB * ∑ c ∈ range (nb q), ep q c * lv q ψ c ^ 2) / 2
    have l (c) (a : c < nb q) : dt (2*NB) v (LA · (off q+c)) = lv q ψ c := L _ (off_lt h hq a)
    rw [sumc (g := fun c => lv q ψ c * (1/2*∑ d ∈ range (nb q), HH q c d*lv q ψ d + dt NB v (FD q · c)) - NB*(ep q c*lv q ψ c^2)/2)]
    --> ⊢ ∑ i ∈ range (nb q), (lv q ψ i * (1 / 2 * ∑ d ∈ range (nb q), HH q i d * lv q ψ d + dt NB v fun x => FD q x i) - ↑NB * (ep q i * lv q ψ i ^ 2) / 2) = …
    · simp only [mul_add, sum_sub_distrib, sum_add_distrib, qf, dt, mul_sum, sum_div]; rw [sum_comm (s := range NB)]; /-> ⊢ ∑ x ∈ range (nb q), ∑ i ∈ range (nb q), lv q ψ x * (1 / 2 * (HH q x i * lv q ψ i)) + ∑ x ∈ range (nb q), ∑ i ∈ range NB, lv q ψ x * (FD q i x * v i) - ∑ x ∈ range (nb q), ↑NB * (ep q x * lv q ψ x ^ 2) / 2 = ∑ x ∈ range (nb q), ∑ i ∈ range (nb q), 1 / 2 * (lv q ψ x * HH q x i * lv q ψ i) + ∑ y ∈ range (nb q), ∑ x ∈ range NB, v x * (FD q x y * lv q ψ y) - ∑ i ∈ range (nb q), ↑NB * (ep q i * lv q ψ i ^ 2) / 2 -/ congr 2 <;> sx <;> ring
    --> ⊢ ∀ i < nb q, ((dt (2 * NB) v fun i_1 => LA i_1 (off q + i)) * dt (2 * NB) v fun j => YY q j i) = lv q ψ i * (1 / 2 * ∑ d ∈ range (nb q), HH q i d * lv q ψ d + dt NB v fun x => FD q x i) - ↑NB * (ep q i * lv q ψ i ^ 2) / 2
    · intro c a; simp only [YY, dt_add, dt_sub, dt_mul, dt_sum, dt_lt _ _ (show NB ≤ 2*NB by omega), l c a]; rw [sumc fun d b => by rw [l d b]]; /-> hc : ∀ i < NB, ∑ j ∈ range NB, c✝ j * (kf (gb i)) (gb j) = (kf (gb i)) ψ;  eu : u = vc NB gb c✝;  c : ℕ;  a : c < nb q  ⊢ lv q ψ c * (1 / 2 * ∑ i ∈ range (nb q), HH q c i * lv q ψ i - ↑NB * ep q c / 2 * lv q ψ c + dt NB v fun i => FD q i c) = lv q ψ c * (1 / 2 * ∑ d ∈ range (nb q), HH q c d * lv q ψ d + dt NB v fun i => FD q i c) - ↑NB * (ep q c * lv q ψ c ^ 2) / 2 -/ ring
  have B : qf NN v kdot = ∑ k ∈ range NK, (sc (NB+(NB+k))*ip (gb (NB+k)) r)^2 := by
    have kd (i j) : kdot i j = ∑ k ∈ range NK, qr (QK i k) * qr (QK j k) := kdot_eq i j
    rw [qf_cg _ _ (A := kdot) fun i _ j _ => kd i j]; simp only [qf_sum, qf_rk, QK]
    --> ⊢ (∑ x ∈ range NK, (dt NN v fun i => qr (QT i (NB + x))) * dt NN v fun i => qr (QT i (NB + x))) = …
    exact sumc fun k a => by rw [Q _ (by omega), rh_ip' h (by omega), sq]
  have C : qf NN v (fun i j => if i < NB then ps i*udot i j else 0) = ∑ j ∈ range NU, dt NB v (PU · j) * wf (UB id (ug j)) (gb (up j)) r := by
    rw [qf_cg _ _ (B := fun i j => ∑ k ∈ range NU, (if i < NB then ps i*qr (PI i k) else 0)*qr (QU j k)) fun i _ j _ => by rw [show udot i j = _ from natdot (PI i) (QU j) NU]; /-> i : ℕ;  x✝¹ : i < NN;  j : ℕ;  x✝ : j < NN  ⊢ (if i < NB then ps i * ∑ k ∈ range NU, qr (PI i k) * qr (QU j k) else 0) = ∑ k ∈ range NU, (if i < NB then ps i * qr (PI i k) else 0) * qr (QU j k) -/ split_ifs <;> simp [mul_sum, mul_assoc]]
    --> ⊢ (qf NN v fun i j => ∑ k ∈ range NU, (if i < NB then ps i * qr (PI i k) else 0) * qr (QU j k)) = …
    simp only [qf_sum, qf_rk, QU, dt_lt _ _ n1]; refine sumc fun k a => ?_
    --> k : ℕ;  a : k < NU
    --> ⊢ ((dt NB v fun i => ps i * qr (PI i k)) * dt NN v fun j => qr (QT j (NB + NK + k))) = (dt NB v fun x => PU x k) * ((wf (UB id (ug k))) (gb (up k))) r
    rw [Q _ (by omega), rh_ip h (by unfold NF; omega)]; simp only [fg, fp, add_lt_iff_neg_left, Nat.not_lt_zero, if_false, Nat.add_sub_cancel_left, PU, dt_mul, qr]; /-> ⊢ (dt NB v fun i => ps i * (↑(PI i k) / 1125899906842624 - 1)) * (sc (NB + (NB + NK + k)) * ((wf (UB id (ug k))) (gb (up k))) r) = (sc (NB + (NB + NK + k)) * dt NB v fun i => ps i * (↑(PI i k) / 1125899906842624 - 1)) * ((wf (UB id (ug k))) (gb (up k))) r -/ ring
  obtain ⟨p1, p2, p3, _, p5⟩ := h.2.2.2.2.2.2.2.2.2.2.2.2.2.2.2.1
  --> p1 : 0 ≤ c0 1;  p2 : c0 0 / 2 ≤ kt;  p3 : 0 ≤ mu1;  left✝ : ∀ k < NX, 0 ≤ dv k
  --> p5 : psd NX fun k l => (if k = l then 1 else 0) - XO k l
  have D : ∑ i ∈ range NN, (if i < NB then 0 else kt-c0 0/2)*v i^2 ≤ (kt-c0 0/2)*kf r r := by
    refine le_of_eq_of_le ?_ (mul_le_mul_of_nonneg_left z1 (by linarith)); rw [mul_sum]; refine sumc fun i _ => ?_; /-> i : ℕ;  x✝ : i < NN  ⊢ (if i < NB then 0 else kt - c0 0 / 2) * v i ^ 2 = (kt - c0 0 / 2) * z i ^ 2 -/ by_cases l : i < NB <;> simp [v, l, z0]
  have E : ∑ k ∈ range NX, ip (Xv k) ψ^2 ≤ ip ψ ψ := by
    have a : 0 ≤ qf _ _ _ := p5 fun k => ip (Xv k) ψ
    --> a : 0 ≤ qf NX (fun i => (ip (Xv i)) ψ) fun k l => (if k = l then 1 else 0) - XO k l
    simp only [qf_sub, qf_dg, ← XO_eq h, ← vc_q, one_mul] at a
    --> a : 0 ≤ ∑ x ∈ range NX, (ip (Xv x)) ψ ^ 2 - (ip (vc NX Xv fun i => (ip (Xv i)) ψ)) (vc NX Xv fun i => (ip (Xv i)) ψ)
    have b := vc_l NX ip Xv (fun k => ip (Xv k) ψ) ψ
    --> b : (ip (vc NX Xv fun k => (ip (Xv k)) ψ)) ψ = ∑ i ∈ range NX, (ip (Xv i)) ψ * (ip (Xv i)) ψ
    generalize vc NX Xv _ = y at a b
    --> y : S;  a : 0 ≤ ∑ x ∈ range NX, (ip (Xv x)) ψ ^ 2 - (ip y) y
    --> b : (ip y) ψ = ∑ i ∈ range NX, (ip (Xv i)) ψ * (ip (Xv i)) ψ
    have := ip_pos (ψ-y); simp only [map_sub, LinearMap.sub_apply, ← sq] at this b; /-> this : 0 ≤ (ip ψ) ψ - (ip y) ψ - ((ip ψ) y - (ip y) y);  b : (ip y) ψ = ∑ x ∈ range NX, (ip (Xv x)) ψ ^ 2 -/ linarith [ip_comm ψ y]
  have F : ip r r ≤ 2*ip ψ ψ + 2*ip u u := by have := ip_pos (u+u+r); simp only [er', map_add, LinearMap.add_apply] at this ⊢; /-> this : 0 ≤ (ip u) u + (ip u) u + (ip r) u + ((ip u) u + (ip u) u + (ip r) u) + ((ip u) r + (ip u) r + (ip r) r)  ⊢ (ip r) r ≤ 2 * ((ip u) u + (ip r) u + ((ip u) r + (ip r) r)) + 2 * (ip u) u -/ linarith
  have P : 0 ≤ qf _ v _ := h.2.2.2.2.2.2.2.2.2.2.2.2.2.2.2.2.1 v
  --> P : 0 ≤ qf NN v fun i j => MM i j
  simp only [MM, qf_add, qf_sub, qf_mul, qf_lt _ _ n1, qf_lt _ _ n2, qf_dg, C] at P
  --> P : 0 ≤ qf NB v M1 + qf (2 * NB) v M2 + 2 * ∑ j ∈ range NU, (dt NB v fun x => PU x j) * ((wf (UB id (ug j))) (gb (up j))) r - qf NN v kdot + ∑ i ∈ range NN, (if i < NB then 0 else kt - c0 0 / 2) * v i ^ 2
  have I := inner_ h v r u ev; rw [← er'] at I
  --> I : qf NB v M1 + 2 * ∑ j ∈ range NU, (dt NB v fun x => PU x j) * ((wf (UB id (ug j))) (gb (up j))) r + ∑ g ∈ range 13, (((wf (UB id g)) r) r - ((wf (UB abs g)) r) r / 5) ≤ kt * (kf u) u - 2 * c0 1 * (ip u) u + ∑ g ∈ range 13, ((wf (UB id g)) ψ) ψ - ∑ q ∈ range 3, (∑ b ∈ range NB, er q b * v b ^ 2) / 2
  have V := potl h ψ; rw [show 4*∑ A ∈ range 6, hd A = 1/2-kt by rw [kt]; ring, KK] at V
  --> V : ∑ g ∈ range 13, ((wf (UB id g)) ψ) ψ + (∑ A ∈ range 6, u0 A) * (ip ψ) ψ + ∑ A ∈ range 6, RR A 0 * (nu (R A)) (sm ψ ψ) - ((wf VB) ψ) ψ ≤ (1 / 2 - kt) * ((kf u) u + (kf r) r)
  simp only [add_mul, sum_add_distrib, ← mul_sum] at A
  --> A : qf (2 * NB) v M2 ≤ 1 / 2 * ∑ i ∈ range 3, ∑ a ∈ range (na i), Un i a ψ + ∑ x ∈ range 3, ((wf (TB x)) r) r / 2 + ∑ x ∈ range 3, (∑ b ∈ range NB, er x b * v b ^ 2) / 2 + (mu1 * ∑ i ∈ range NX, (ip (Xv i)) ψ ^ 2 + ∑ x ∈ range NX, dv x * (ip (Xv x)) ψ ^ 2)
  simp only [neg_mul, sum_neg_distrib, mu, KK]
  --> ⊢ 0 ≤ 1 / 2 * ((kf u) u + (kf r) r) + -∑ x ∈ range 6, RR x 0 * (nu (R x)) (sm ψ ψ) + 1 * ((wf VB) ψ) ψ + (mu1 + 2 * c0 1 - ∑ A ∈ range 6, u0 A) * (ip ψ) ψ + … + …
  linarith [outer h r, mul_le_mul_of_nonneg_left E p3, mul_le_mul_of_nonneg_left F p1]
lemma lower (P : St) : EN - DJ/2 - 28*mu - ∑ k ∈ range NX, dv k*(2*XO k k) - 0.0000378 ≤ (molecule 28 14 nuclei).energy P.f := by
  obtain ⟨v, w, a, b, l⟩ := (((((P.evK.dom (1/2)).add (.sum (range 6) fun A _ => (P.evN (R A)).dom (-RR A 0))).add ((P.evW VB).dom 1)).add ((P.evW 1).dom mu)).add
    ((St.Dom.sum (range 3) fun q x => .sum (range (na q)) fun a y => Un_dom h (mem_range.1 x) P (mem_range.1 y)).mul (c := 1/2) (by norm_num))).add (.sum (range NX) fun k x => (P.pauli (Xv k)).mul (h.2.2.2.2.2.2.2.2.2.2.2.2.2.2.2.1.2.2.2.1 k (mem_range.1 x)))
  --> v w : ℝ
  --> a : HI (fun x => ∑ i, pW (x i) * (fun u => 1 / 2 * (kf u) u + ∑ i ∈ range 6, -RR i 0 * (nu (R i)) (sm u u) + 1 * ((wf VB) u) u + mu * ((wf 1) u) u + 1 / 2 * ∑ i ∈ range 3, ∑ i_1 ∈ range (na i), Un i i_1 u + ∑ i ∈ range NX, dv i * (ip (Xv i)) u ^ 2) (P.sl i x)) v
  --> b : HI (fun x => 1 / 2 * ∑ i, ∑ k, (fderiv ℝ P.f x) (Pi.single i (ee k)) ^ 2 + ∑ i ∈ range 6, -RR i 0 * ∑ i_1, P.f x * P.f x / ‖x i_1 - R i‖ + 1 * ∑ i, VB (x i) * P.f x * P.f x + mu * ∑ i, 1 (x i) * P.f x * P.f x + 1 / 2 * ∑ i ∈ range 3, ∑ i_1 ∈ range (na i), (∑ i_2, (fA i i_1) (x i_2) - cA i i_1) ^ 2 * (P.f x * P.f x) + ∑ i ∈ range NX, dv i * (2 * (ip (Xv i)) (Xv i) * (P.f x * P.f x))) w
  --> l : v ≤ w
  have v0 := a.pos fun x => sum_nonneg fun i _ => mul_nonneg (pw_pos _) (onebody h _)
  --> v0 : 0 ≤ v
  obtain ⟨_, _, k⟩ := P.evK
  --> left✝ : HI (fun x => ∑ i, pW (x i) * (fun u => (kf u) u) (P.sl i x)) w✝
  --> k : HI (fun x => ∑ i, ∑ k, (fderiv ℝ P.f x) (Pi.single i (ee k)) ^ 2) w✝
  have ke (x) : kinetic (fun _ => 1) P.f x = 1/2*∑ i, ∑ k, fderiv ℝ P.f x (Pi.single i (ee k))^2 := by simp only [kinetic, ee, mul_sum]; sx; /-> x✝¹ : Fin 28;  x✝ : Fin 3  ⊢ (fderiv ℝ P.f x) (Pi.single x✝¹ (EuclideanSpace.single x✝ 1)) ^ 2 / (2 * 1) = 1 / 2 * (fderiv ℝ P.f x) (Pi.single x✝¹ (EuclideanSpace.single x✝ 1)) ^ 2 -/ ring
  --> ke : ∀ (x : Fin 28 → Space), kinetic (fun x => 1) P.f x = 1 / 2 * ∑ i, ∑ k, (fderiv ℝ P.f x) (Pi.single i (ee k)) ^ 2
  have I : Integrable fun x => kinetic (fun _ => 1) P.f x + Pot (RR · 0) R EN x * P.f x^2 :=
    (((k.mul (1/2)).add ((HI.sum' univ fun i => (HI.sum (Iio i) fun j m => hI (P.sg i (c := fun x => x j) (by fun_prop) fun x y => by simp [(mem_Iio.1 m).ne])).sub (.sum' (range 6) fun A => (hI (P.sg i (c := fun _ => R A) measurable_const fun _ _ => rfl)).mul (RR A 0))).add (P.one.mul EN))).cg
      (fun x => by rw [ke, sq]; generalize P.f x*P.f x = s; congr 1; simp only [Pot, add_mul, sum_mul, sub_mul, div_mul_eq_mul_div, one_mul, mul_div_assoc]) rfl).i
  --> I : Integrable (fun x => kinetic (fun x => 1) P.f x + Pot (fun x => RR x 0) R EN x * P.f x ^ 2) volume
  have b := b.add (P.one.mul (EN - DJ/2 - 28*mu - ∑ k ∈ range NX, dv k*(2*XO k k) - 0.0000378))
  --> b : HI (fun x => … + (EN - DJ / 2 - 28 * mu - ∑ k ∈ range NX, dv k * (2 * XO k k) - 378e-7) * (P.f x * P.f x)) (w + (EN - DJ / 2 - 28 * mu - ∑ k ∈ range NX, dv k * (2 * XO k k) - 378e-7) * 1)
  have ae : ∀ᵐ x : Cf, ∀ i j, j < i → 0 < ‖x i - x j‖ := by
    simp only [Filter.eventually_all]; intro i j l
    --> i j : Fin 28;  l : j < i  ⊢ ∀ᵐ (x : Cf), 0 < ‖x i - x j‖
    have := Measure.addHaar_submodule (volume : Measure Cf) (LinearMap.ker (LinearMap.proj (R := ℝ) (φ := fun _ : Fin 28 => Space) i - LinearMap.proj (R := ℝ) (φ := fun _ : Fin 28 => Space) j)) fun e => by
      --> e : (LinearMap.proj i - LinearMap.proj j).ker = ⊤  ⊢ False
      have t (x : Cf) : x i - x j = 0 := by
        have := LinearMap.mem_ker.1 (Submodule.eq_top_iff'.1 e x); /-> this : (LinearMap.proj i - LinearMap.proj j) x = 0 -/ exact this
      simpa [l.ne, ee] using t (Pi.single i (ee 0))
    --> this : volume ↑(LinearMap.proj i - LinearMap.proj j).ker = 0
    exact (measure_eq_zero_iff_ae_notMem.1 this).mono fun x n => norm_pos_iff.2 n
  rw [energy_eq]; refine le_trans (by rw [b.e]; linarith) (integral_mono_ae b.i I (ae.mono fun x n => ?_))
  --> x : Cf;  n : ∀ (i j : Fin 28), j < i → 0 < ‖x i - x j‖  ⊢ (long)
  have := mul_le_mul_of_nonneg_right (onsager h x n) (sq_nonneg (P.f x))
  --> this : (∑ i, VB (x i) - DJ / 2 + 1 / 2 * ∑ q ∈ range 3, ∑ a ∈ range (na q), (∑ i, (fA q a) (x i) - cA q a) ^ 2) * P.f x ^ 2 ≤ (∑ i, ∑ j < i, 1 / ‖x i - x j‖ + 378e-7) * P.f x ^ 2
  --> ⊢ (long)
  have e : ∑ A ∈ range 6, -RR A 0 * ∑ i, P.f x*P.f x/‖x i - R A‖ = -P.f x^2 * ∑ i, ∑ A ∈ range 6, RR A 0/‖x i - R A‖ := by simp only [mul_sum]; rw [sum_comm]; sx; /-> x✝¹ : Fin 28;  x✝ : ℕ  ⊢ -RR x✝ 0 * (P.f x * P.f x / ‖x x✝¹ - R x✝‖) = -P.f x ^ 2 * (RR x✝ 0 / ‖x x✝¹ - R x✝‖) -/ ring
  have o : ∑ i, (1 : Cb) (x i) = 28 := by simp
  beta_reduce; rw [ke, e]; simp only [Pot, XO_eq h, ← mul_assoc, ← sum_mul, o, sum_sub_distrib]; linarith
lemma both : (∀ b, b ≤ EN - DJ/2 - 28*mu - ∑ k ∈ range NX, dv k*(2*XO k k) - 0.0000378 → Claim b) ∧ quantity ≤ EU := by
  have m (P : St) : _ ∈ (molecule 28 14 nuclei).energy '' {ψ | (molecule 28 14 nuclei).IsState ψ} := ⟨P.f, ⟨P.d, P.c, P.p, P.n⟩, rfl⟩
  --> m : ∀ (P : St), (molecule 28 14 nuclei).energy P.f ∈ (molecule 28 14 nuclei).energy '' {ψ | (molecule 28 14 nuclei).IsState ψ}
  have l : EN - DJ/2 - 28*mu - ∑ k ∈ range NX, dv k*(2*XO k k) - 0.0000378 ∈ lowerBounds ((molecule 28 14 nuclei).energy '' {ψ | (molecule 28 14 nuclei).IsState ψ}) := by
    rintro _ ⟨f, ⟨a, b, c, d⟩, rfl⟩; /-> f : (Fin 28 → Space) → ℝ;  a : ContDiff ℝ (↑⊤) f;  b : HasCompactSupport f;  c : (molecule 28 14 nuclei).Allowed f;  d : ∫ (x : Fin 28 → Space), f x ^ 2 = 1  ⊢ EN - DJ / 2 - 28 * mu - ∑ k ∈ range NX, dv k * (2 * XO k k) - 378e-7 ≤ (molecule 28 14 nuclei).energy f -/ exact lower h ⟨f, a, b, c, d⟩
  refine ⟨fun b a => a.trans (le_csInf ?_ l), upper h fun P => csInf_le ⟨_, l⟩ (m P)⟩
  --> b : ℝ;  a : b ≤ EN - DJ / 2 - 28 * mu - ∑ k ∈ range NX, dv k * (2 * XO k k) - 378e-7
  --> ⊢ ((molecule 28 14 nuclei).energy '' {ψ | (molecule 28 14 nuclei).IsState ψ}).Nonempty
  by_contra n; /-> n : ¬((molecule 28 14 nuclei).energy '' {ψ | (molecule 28 14 nuclei).IsState ψ}).Nonempty  ⊢ False -/ linarith [upper h (b := EU+1) fun P => (n ⟨_, m P⟩).elim]
end

end Z
theorem main : Facts → Claim (-368.6593) ∧ ¬Claim (-352.4644) := fun h =>
  ⟨(Z.both h).1 _ h.2.2.2.2.2.2.2.2.2.2.2.2.2.2.2.2.2.1, fun c => not_le.2 h.2.2.1 (le_trans c (Z.both h).2)⟩
```
